# Restricted Hartree-Fock energy of C₄H₇B: bounds proved in Lean

## Problem

I want rigorous lower and upper bounds on the restricted Hartree-Fock energy of the molecule C₄H₇B (SMILES C=CC=BC), in hartree. I mean the global infimum over 18 real orthonormal orbitals that each hold two electrons, with no spatial symmetry imposed. The model is nonrelativistic, with no basis set. The nuclei are fixed points, and the energy includes their repulsion. The Lean file below gives their positions in bohr.

## Result

The exact value is between -204.7633 and -179.961. The bounds differ by 12% of the size of the lower one.

## The claim in Lean 4

```lean
import Mathlib

open MeasureTheory

abbrev Space := EuclideanSpace ℝ (Fin 3)

/-- `N` quantum particles: their masses, their potential energy, and a condition on their wave function. -/
structure Particles (N : ℕ) where
  mass : Fin N → ℝ
  potential : (Fin N → Space) → ℝ
  Allowed : ((Fin N → Space) → ℝ) → Prop

def Particles.IsState {N : ℕ} (S : Particles N) (ψ : (Fin N → Space) → ℝ) : Prop :=
  ContDiff ℝ (⊤ : ℕ∞) ψ ∧ HasCompactSupport ψ ∧ S.Allowed ψ ∧ ∫ x, ψ x ^ 2 = 1

noncomputable def kinetic {N : ℕ} (mass : Fin N → ℝ) (ψ : (Fin N → Space) → ℝ)
    (x : Fin N → Space) : ℝ :=
  ∑ i, ∑ k, fderiv ℝ ψ x (Pi.single i (EuclideanSpace.single k 1)) ^ 2 / (2 * mass i)

noncomputable def Particles.energy {N : ℕ} (S : Particles N) (ψ : (Fin N → Space) → ℝ) : ℝ :=
  ∫ x, (kinetic S.mass ψ x + S.potential x * ψ x ^ 2)

noncomputable def Particles.groundEnergy {N : ℕ} (S : Particles N) : ℝ :=
  sInf (S.energy '' {ψ | S.IsState ψ})

/-- The Pauli principle for electrons, of which the first `up` have spin up and the rest spin down. -/
def Pauli {N : ℕ} (up : ℕ) (ψ : (Fin N → Space) → ℝ) : Prop :=
  ∀ i j : Fin N, i ≠ j → (i.val < up ↔ j.val < up) → ∀ x, ψ (x ∘ Equiv.swap i j) = -ψ x

/-- The Coulomb energy of electrons at `x`, among nuclei given as (charge, position). -/
noncomputable def coulomb {N : ℕ} (nuclei : List (ℝ × Space)) (x : Fin N → Space) : ℝ :=
  ∑ i, ((∑ j ∈ Finset.Iio i, 1 / ‖x i - x j‖) - (nuclei.map fun n => n.1 / ‖x i - n.2‖).sum)

/-- The Coulomb repulsion of the nuclei, with each pair counted once. -/
noncomputable def nuclearRepulsion : List (ℝ × Space) → ℝ
  | [] => 0
  | n :: rest => (rest.map fun m => n.1 * m.1 / ‖n.2 - m.2‖).sum + nuclearRepulsion rest

/-- `N` electrons, `up` of them with spin up, among fixed nuclei. -/
noncomputable def molecule (N up : ℕ) (nuclei : List (ℝ × Space)) : Particles N where
  mass _ := 1
  potential x := coulomb nuclei x + nuclearRepulsion nuclei
  Allowed := Pauli up

/-- The same particles, with a further condition on their wave function. -/
def Particles.restrict {N : ℕ} (S : Particles N) (P : ((Fin N → Space) → ℝ) → Prop) : Particles N :=
  { S with Allowed := fun ψ => S.Allowed ψ ∧ P ψ }

/-- The same particles, with `V` added to their potential energy. -/
def Particles.perturb {N : ℕ} (S : Particles N) (V : (Fin N → Space) → ℝ) : Particles N :=
  { S with potential := fun x => S.potential x + V x }

/-- The energy levels, by the min-max principle. They are counted from 0, with multiplicity. -/
noncomputable def Particles.level {N : ℕ} (S : Particles N) (k : ℕ) : ℝ :=
  sInf {E | ∃ ψ : Fin (k + 1) → (Fin N → Space) → ℝ, ∀ c : Fin (k + 1) → ℝ, ∑ a, c a ^ 2 = 1 →
    S.IsState (∑ a, c a • ψ a) ∧ S.energy (∑ a, c a • ψ a) ≤ E}

noncomputable def mean {N : ℕ} (f ψ : (Fin N → Space) → ℝ) : ℝ :=
  ∫ x, f x * ψ x ^ 2

/-- The value of `A` in the ground state, or its least value if there are several: the lower limit of
`A ψ` as the energy of `ψ` tends to the lowest. -/
noncomputable def Particles.groundValue {N : ℕ} (S : Particles N) (A : ((Fin N → Space) → ℝ) → ℝ) : ℝ :=
  sSup {a | ∃ ε > 0, ∀ ψ, S.IsState ψ → S.energy ψ ≤ S.groundEnergy + ε → a ≤ A ψ}

noncomputable def gradientEnergy (φ : Space → ℝ) : ℝ :=
  ∫ r, ∑ k, fderiv ℝ φ r (EuclideanSpace.single k 1) ^ 2 / 2

noncomputable def selfRepulsion (ρ : Space → ℝ) : ℝ :=
  (∫ r, ∫ r', ρ r * ρ r' / ‖r - r'‖) / 2

/-- The classical Coulomb energy of the nuclei and of electrons with the density `ρ`. -/
noncomputable def electrostatic (nuclei : List (ℝ × Space)) (ρ : Space → ℝ) : ℝ :=
  nuclearRepulsion nuclei + selfRepulsion ρ - ∫ r, (nuclei.map fun n => n.1 / ‖r - n.2‖).sum * ρ r

def AreOrbitals {n : ℕ} (φ : Fin n → Space → ℝ) : Prop :=
  (∀ i, ContDiff ℝ (⊤ : ℕ∞) (φ i) ∧ HasCompactSupport (φ i)) ∧
    ∀ i j, ∫ r, φ i r * φ j r = if i = j then 1 else 0

/-- The kinetic and exchange energy of the electrons of one spin. -/
noncomputable def oneSpin {n : ℕ} (φ : Fin n → Space → ℝ) : ℝ :=
  (∑ i, gradientEnergy (φ i)) - ∑ i, ∑ j, selfRepulsion (φ i * φ j)

/-- The energy of the Slater determinant with the spin-up orbitals `α` and the spin-down orbitals `β`. -/
noncomputable def hartreeFock {n m : ℕ} (nuclei : List (ℝ × Space)) (α : Fin n → Space → ℝ)
    (β : Fin m → Space → ℝ) : ℝ :=
  oneSpin α + oneSpin β + electrostatic nuclei fun r => (∑ i, α i r ^ 2) + ∑ i, β i r ^ 2

noncomputable def nuclei : List (ℝ × Space) :=
  [(6, !₂[0.002, 1.721, 3.526]), (6, !₂[-0.004, -0.723, 2.929]), (6, !₂[0.004, -1.727, 0.378]),
   (5, !₂[0.009, -0.497, -1.957]), (6, !₂[-0.001, 0.712, -4.6]), (1, !₂[0.016, 3.165, 2.091]),
   (1, !₂[-0.007, 2.348, 5.46]), (1, !₂[-0.018, -2.108, 4.436]), (1, !₂[0.006, -3.782, 0.325]),
   (1, !₂[-0.166, -0.773, -6.019]), (1, !₂[-1.597, 1.982, -4.885]), (1, !₂[1.721, 1.758, -5.023])]

noncomputable def quantity : ℝ :=
  sInf {E | ∃ φ : Fin 18 → Space → ℝ, AreOrbitals φ ∧ E = hartreeFock nuclei φ φ}

def Claim (bound : ℝ) : Prop :=
  bound ≤ quantity
```

## Numerical facts

These assertions were checked in ball arithmetic. The proof assumes them, as the proposition `Facts` about exact real numbers, with their definitions in the namespace `Numerics`. A body of `...` stands for an array in the certificate.

```python
# Left out here: 62 repetitive lines, which define qm_gauss_derivative, qm_gauss_coefficient, qm_boys_down, qm_hermite_coulomb, qm_expansion, qm_product, qm_overlap, qm_slopes, qm_triple.

def Xn(a: Nat, k: Nat) -> Nat: ...
def Zn(a: Nat) -> Nat: ...
@table(22,3)
def XX(a: Nat, k: Nat) -> Real:
    return (real(Xn(a,k))-10000)/1000
def ds(a: Nat, b: Nat) -> Real:
    return sum((XX(a,k)-XX(b,k))**2 for k in range(3))
Enn = sum(sum(real(Zn(a))*real(Zn(b))/sqrt(ds(a,b)) for b in range(a)) for a in range(12))
assert all(Zn(12+a)==0 for a in range(10))
assert Zn(0)==6 and Zn(1)==6 and Zn(2)==6 and Zn(3)==5 and Zn(4)==6 and Zn(5)==1 and Zn(6)==1 and Zn(7)==1 and Zn(8)==1 and Zn(9)==1 and Zn(10)==1 and Zn(11)==1 and Xn(0,0)==10002 and Xn(0,1)==11721 and Xn(0,2)==13526 and Xn(1,0)==9996 and Xn(1,1)==9277 and Xn(1,2)==12929 and Xn(2,0)==10004 and Xn(2,1)==8273 and Xn(2,2)==10378 and Xn(3,0)==10009 and Xn(3,1)==9503 and Xn(3,2)==8043 and Xn(4,0)==9999 and Xn(4,1)==10712 and Xn(4,2)==5400 and Xn(5,0)==10016 and Xn(5,1)==13165 and Xn(5,2)==12091 and Xn(6,0)==9993 and Xn(6,1)==12348 and Xn(6,2)==15460 and Xn(7,0)==9982 and Xn(7,1)==7892 and Xn(7,2)==14436 and Xn(8,0)==10006 and Xn(8,1)==6218 and Xn(8,2)==10325 and Xn(9,0)==9834 and Xn(9,1)==9227 and Xn(9,2)==3981 and Xn(10,0)==8403 and Xn(10,1)==11982 and Xn(10,2)==5115 and Xn(11,0)==11721 and Xn(11,1)==11758 and Xn(11,2)==4977

def rr(i: Nat) -> Real: ...
def nn0() -> Nat: ...
def NN0() -> Nat: ...
nn = nn0()
NN = NN0()
def cf0(a: Nat, c: Nat, i: Nat) -> Real: ...
def mm0(a: Nat, l: Nat, c: Nat, i: Nat) -> Real: ...
def mm(a: Nat, l: Nat, c: Nat, i: Nat) -> Real:
    return mm0(min(a,12),l,c,i)
def cf(a: Nat, c: Nat, i: Nat) -> Real:
    return 0 if i==0 or nn<=i else cf0(a,c,i)
def hh(a: Nat, l: Nat, c: Nat, i: Nat) -> Real:
    return cf(a,c,i) if l==0 else 0
def dm(a: Nat, l: Nat, c: Nat, i: Nat) -> Real:
    return (mm(a,l,c,i+1)-mm(a,l,c,i))/(rr(i+1)-rr(i))
def ric(a: Nat, l: Nat, i: Nat, j: Nat, e: Nat) -> Real:
    g = hh(a,l,2,i)
    h = hh(a,l,3,i)
    return (cf(a,0,i)*rr(i)**2/2 if e==0 else -2*mm(a,l,0,j) if e==1 else -2*mm(a,l,1,j) if e==2 else -2*mm(a,l,2,j) if e==3 else
      min(cf(a,1,i)*rr(i)**2,cf(a,1,i)*rr(i+1)**2)+cf(a,0,i)*real(l)*(real(l)+1)/2-dm(a,l,0,i)-2*(g*mm(a,l,1,j)+h*mm(a,l,2,j)) if e==5 else
      -2*(dm(a,l,1,i)+g*mm(a,l,3,j)+h*mm(a,l,4,j)) if e==6 else -2*(dm(a,l,2,i)+g*mm(a,l,4,j)+h*mm(a,l,5,j)) if e==7 else
      -dm(a,l,3,i) if e==10 else -2*dm(a,l,4,i) if e==11 else -dm(a,l,5,i) if e==15 else 0)
def hn(a: Nat, c: Nat) -> Real:
    return sum((rr(i+1)-rr(i))*(rr(i+1)**2*(cf(a,c,i)**2/max(rr(i),rr(1))**4)) for i in range(nn))
assert rr(0)==0 and 1<=nn and nn<=NN
assert all(rr(i)<rr(i+1) for i in range(NN))
assert all(0<=cf0(a,0,i) for a in range(22) for i in range(nn))
assert all(i==0 or psd(4,lambda p,q: ric(a,l,i,i+e,4*p+q)) for a in range(22) for l in range(2) for i in range(nn) for e in range(2))
assert all(mm(a,l,0,1)<=0 and mm(a,l,0,nn)==0 and mm(a,l,1,nn)==0 and mm(a,l,2,nn)==0 and mm(a,l,3,nn)== -1 and mm(a,l,4,nn)==0 and mm(a,l,5,nn)== -1 for a in range(22) for l in range(2))

def qq(t: Nat, a: Nat, j: Nat) -> Real: ...
@table(10)
def sv(j: Nat) -> Real:
    return 0.012*2.1**j
@table(32)
def wd(j: Nat) -> Real:
    return 0.02*1.22**j
@table(32)
def se(j: Nat) -> Real:
    return 1/sqrt(2*pi*wd(j))
def sf(s: Real, d: Real) -> Real:
    return 2*(1/sqrt(s))/sqrt(pi)*boys(0,(1/sqrt(s))**2*d)
def DD(t: Nat) -> Real:
    return sum(qq(t,a,i)*sf(sv(i)+sv(j),ds(a,b))*qq(t,b,j) for a in range(22) for i in range(10) for b in range(22) for j in range(10))

def ba(j: Nat) -> Real: ...
def bb(a: Nat, j: Nat) -> Real: ...
def mu0() -> Real: ...
mu = mu0()
def idx(m: Nat) -> Nat: ...
def kg(x: Nat, y: Nat, z: Nat) -> Nat: ...
def kx(k: Nat, x: Nat) -> Nat: ...
def mn(c: Real, a: Real, b: Real) -> Real:
    return min(c*a,c*b)
def tt(j: Nat, d: Real) -> Real:
    return max(1-ba(j)**2*d**2,0)
def ww(k: Nat) -> Real:
    return 0 if k==0 else wd(k-1)
@table(33,10,NN+2)
def ST(k: Nat, j: Nat, i: Nat) -> Real:
    return sf(ww(k)+sv(j),rr(i)**2) if i<=NN else 0
@table(8,NN+2)
def TT(j: Nat, i: Nat) -> Real:
    return tt(j,rr(i)) if i<=NN else 0
def pl(t: Nat, a: Nat, k: Nat, i: Nat) -> Real:
    return sum(mn(qq(t,a,j),ST(k,j,i+1),ST(k,j,i)) for j in range(10))
def bl(a: Nat, c: Real, e: Nat, i: Nat) -> Real:
    return sum(mn(c*bb(a,j),TT(j,i+1)**e,TT(j,i)**e) for j in range(8))
@table(22,NN+1)
def L0(a: Nat, i: Nat) -> Real:
    return (0 if i==0 else -(real(Zn(a))/rr(i)))-cf(a,1,i)+pl(0,a,0,i)+bl(a,9,3,i)+bl(a,-6,2,i)
@table(22,35,NN+1)
def Lo(a: Nat, c: Nat, i: Nat) -> Real:
    return L0(a,i)+pl(1,a,c+1,i) if c<32 else -cf(a,0,i) if c==32 else bl(a,1,3,i) if c==33 else bl(a,-1,3,i)
@table(22,35,NN+1)
def Dn(a: Nat, c: Nat, i: Nat) -> Real:
    return 0 if i==0 else Dn(a,c,i-1)+max(Lo(a,c,i-1)-Lo(a,c,i),0)
@table(22,35,NN+1)
def Ri(a: Nat, c: Nat, i: Nat) -> Real:
    return Lo(a,c,i)+Dn(a,c,i)
def isq(f: Nat, s: Nat, g: Nat) -> Nat:
    return g if f==0 or g*g<=s else isq(f-1,s,(g+s//g)//2)
def df(u: Nat, a: Nat, k: Nat) -> Nat:
    c = 502*8192+(Xn(a,k)*8192+500)//1000
    d = (u-c)+(c-u)
    return d*d
def hd(u: Nat, v: Nat, w: Nat, a: Nat) -> Nat:
    s = df(u,a,0)+df(v,a,1)+df(w,a,2)
    return isq(40,s,16385+s//65536)
def ih(m: Nat) -> Nat:
    return idx(min(m,2500000))
def kh(u: Nat, v: Nat, w: Nat) -> Nat:
    return kg(kx(0,min((u-496*8192)//64,4095)),kx(1,min((v-496*8192)//64,4095)),kx(2,min((w-496*8192)//64,4095)))
def leaf(x: Real, y: Real, z: Real, e: Real, u: Nat, v: Nat, w: Nat, s: Nat) -> Nat:
    k = kh(u,v,w)%32
    @table(22)
    def H(a: Nat) -> Nat:
        return hd(u,v,w,a)
    @table(22)
    def I(a: Nat) -> Nat:
        return ih(H(a)-s)
    @table(22)
    def J(a: Nat) -> Nat:
        return ih(H(a)+s+1)
    @table(22,3)
    def C(a: Nat, j: Nat) -> Real:
        return (x if j==0 else y if j==1 else z)-XX(a,j)
    @table(22)
    def m(a: Nat) -> Real:
        return Ri(a,33,I(a))-Dn(a,33,J(a))
    @table(22)
    def n(a: Nat) -> Real:
        return Dn(a,34,J(a))-Ri(a,34,I(a))
    @table(22)
    def b(a: Nat) -> Real:
        return (m(a)+n(a))/2
    @table(22)
    def d(a: Nat) -> Real:
        return sqrt(sum(C(a,j)*C(a,j) for j in range(3)))
    F = sum(Ri(a,k,I(a))-Dn(a,k,J(a)) for a in range(22))-se(k)-mu
    t = 0.999978+sum(Ri(a,32,I(a))-Dn(a,32,J(a)) for a in range(22))
    B = sqrt(sum(sum(b(a)*C(a,j) for a in range(22))**2 for j in range(3))+0.000000000001)+sum((n(a)-b(a))*(d(a)+e)+abs(b(a))*e for a in range(22))
    return 1 if 0<t and 2*B**2<=t*F and sum(0 if I(a)<=NN and (I(a)==0 or rr(I(a))+e<=d(a)) and (NN<=J(a) or d(a)+e<rr(J(a)+1)) else 1 for a in range(22))==0 else 0
def tree(f: Nat, x: Real, y: Real, z: Real, h: Real, u: Nat, v: Nat, w: Nat, s: Nat) -> Nat:
    return 1 if f==0 else 0 if leaf(x+h/2,y+h/2,z+h/2,0.8661*h,u+s//2,v+s//2,w+s//2,s*8661//10000+3)==1 else sum(tree(f-1,x+real(i)*(h/2),y+real(j)*(h/2),z+real(k)*(h/2),h/2,u+i*(s//2),v+j*(s//2),w+k*(s//2),s//2) for i in range(2) for j in range(2) for k in range(2))
assert all(real(Zn(a))*rr(1)<=0.000000125 and all(abs(XX(a,k))<=10 for k in range(3)) for a in range(22))
assert rr(NN)<=400 and all(1<=ba(j)**2*rr(NN)**2 for j in range(8))
assert 0<=sum(Lo(a,31,NN) for a in range(22))-se(31)-mu
assert all(tree(12,real(p%16)-8,real(p//16%16)-8,real(p//256)-8,1,(504+p%16)*8192,(504+p//16%16)*8192,(504+p//256)*8192,8192)==0 for p in range(4096))
assert all((51<=i and i<=52 and 51<=j and j<=52 and 51<=k and k<=52) or tree(12,-416+real(i)*8,-416+real(j)*8,-416+real(k)*8,8,(12+i)*65536,(12+j)*65536,(12+k)*65536,65536)==0 for i in range(104) for j in range(104) for k in range(104))

assert -204.7633<=Enn+36*mu-2*sum(hn(a,2)+hn(a,3) for a in range(22))-DD(0)-DD(1)

spi = sqrt(pi)/2
def ga(p: Nat) -> Real: ...
def gc(p: Nat, k: Nat) -> Real: ...
def gC(i: Nat, p: Nat) -> Real: ...
def gn() -> Nat: ...
nb = gn()
def ov(p: Nat, q: Nat, k: Nat) -> Real:
    return qm_overlap(ga(p),gc(p,k),0,ga(q),gc(q,k),0)
@table(nb,nb)
def gS(p: Nat, q: Nat) -> Real:
    return prod(ov(p,q,k) for k in range(3))
@table(18,18)
def gW(i: Nat, j: Nat) -> Real:
    return sum(gC(j,p)*sum(gS(p,q)*gC(i,q) for q in range(nb)) for p in range(nb))-sum(gW(k,j)*gW(k,i)/gW(k,k) for k in range(i))
@table(18,nb)
def gU(i: Nat, p: Nat) -> Real:
    return (gC(i,p)-sum(gW(k,i)/sqrt(gW(k,k))*gU(k,p) for k in range(i)))/sqrt(gW(i,i))
@table(nb,nb)
def gP(p: Nat, q: Nat) -> Real:
    return sum(gU(i,p)*gU(i,q) for i in range(18))
@table(nb,nb)
def gK(p: Nat, q: Nat) -> Real:
    return prod(qm_product(ga(p),gc(p,k),0,ga(q),gc(q,k),0,0) for k in range(3))
@table(nb,nb,3)
def gM(p: Nat, q: Nat, k: Nat) -> Real:
    return (ga(p)*gc(p,k)+ga(q)*gc(q,k))/(ga(p)+ga(q))
def gV(p: Nat, q: Nat, a: Nat) -> Real:
    return 2*pi/(ga(p)+ga(q))*gK(p,q)*boys(0,(ga(p)+ga(q))*sum((gM(p,q,k)-XX(a,k))**2 for k in range(3)))
def gH(p: Nat, q: Nat) -> Real:
    return sum(prod(qm_slopes(ga(p),gc(p,j),0,ga(q),gc(q,j),0) if j==k else ov(p,q,j) for j in range(3))/2 for k in range(3))-sum(real(Zn(a))*gV(p,q,a) for a in range(12))
def bz(x: Real) -> Real:
    s = sqrt(x) if 0.0123457<x else 1
    return spi*erf(s)/s if 0.0123457<x else boys(0,x)
def gG(p: Nat, q: Nat, r: Nat, s: Nat) -> Real:
    a = ga(p)+ga(q)
    b = ga(r)+ga(s)
    return 2*pi**2*sqrt(pi/(a+b))/(a*b)*gK(p,q)*gK(r,s)*bz(a*b/(a+b)*sum((gM(p,q,k)-gM(r,s,k))**2 for k in range(3)))
def gT(p: Nat, q: Nat, r: Nat, s: Nat) -> Real:
    return (4*gP(p,q)*gP(r,s)-gP(p,s)*gP(q,r)-gP(p,r)*gP(q,s))*gG(p,q,r,s)
@table(nb,nb)
def gR(p: Nat, q: Nat) -> Real:
    return 0 if p<q else sum(2*sum(gT(p,q,r,s) for s in range(r))+gT(p,q,r,r) for r in range(nb))
Eup = Enn+sum(sum((gP(p,q)+gP(p,q))*gH(p,q) for q in range(nb)) for p in range(nb))+sum(2*sum(gR(p,q) for q in range(p))+gR(p,p) for p in range(nb))/2
assert all(0<ga(p) for p in range(nb))
assert all(0<gW(i,i) for i in range(18))
assert Eup< -179.961
```

The certificate's arrays, by value or by size: ga: 116; gc: 116 × 3; gC: 18 × 116; gn = 116; Xn: 22 × 3; Zn = [6, 6, 6, 5, 6, 1, 1, 1, 1, 1, 1, 1, 0, 0, 0, 0, 0, 0, 0, 0, 0, 0]; rr: 25856; nn0 = 18243; NN0 = 25855; cf0: 22 × 4 × 18243; mm0: 13 × 2 × 6 × 18244; qq: 2 × 22 × 10; ba: 8; bb: 22 × 8; mu0 = -0.768; idx: 2500001; kg: 145 × 313 × 414; kx: 3 × 4096.

## Proof

Comments that start with `-->` or `/->` are Lean's own output: what is new in the first goal and its hypotheses before the next tactic, apart from very long entries. In them, … is a subterm that hasn't changed since that goal or hypothesis was last shown.

```lean
-- Left out here: 1067 repetitive declarations (Config, unit, unitOf, …, Facts).
section
open MeasureTheory QM Numerics Finset
noncomputable section
def Xp (a:ℕ) : Space := !₂[XX a 0,XX a 1,XX a 2]
@[simp] lemma Xp_ap (a) (k:Fin 3) : Xp a k=XX a k := by fin_cases k <;> rfl
lemma nsq (x:Space) : ‖x‖^2=x 0^2+x 1^2+x 2^2 := by simp [EuclideanSpace.norm_sq_eq,Fin.sum_univ_three]
lemma nuc (h:Geo.Facts) : nuclei=nucleiOf 12 (fun a=>Zn a) XX := by
  have h2:=h.2
  simp [nuclei,nucleiOf,List.range_succ,XX,h2]
  norm_num
def VN (x:Space) : ℝ := -∑ a∈range 12,(Zn a:ℝ)*(1/‖x-Xp a‖)
@[fun_prop] lemma wVN : Weight VN := by unfold VN; fun_prop
def CC (f g:Space→ℝ) := ∫ x,∫ y,f x*g y/‖x-y‖
def EE (f:ℕ→Space→ℝ) := Enn+2*∑ i∈range 18,form₁ VN (f i) (f i)+
  (2*∑ i∈range 18,∑ j∈range 18,CC (f i*f i) (f j*f j)-∑ i∈range 18,∑ j∈range 18,CC (f i*f j) (f j*f i))
def rho (f:ℕ→Space→ℝ) (x:Space) := ∑ i∈range 18,f i x^2
lemma CCrho {f:ℕ→Space→ℝ} (t:∀ i,Trial (f i)) : CC (rho f) (rho f)=∑ i∈range 18,∑ j∈range 18,CC (f i*f i) (f j*f j) := by
  simpa [CC,rho,sq] using repulsion_sum_sum (ρ:=fun i x=>f i x*f i x) (σ:=fun i x=>f i x*f i x) (range 18) (range 18) 1 1 (by intros;fun_prop) (by intros;/-> j✝ : ℕ;  a✝ : j✝ ∈ range 18  ⊢ Rapid fun x => f j✝ x * f j✝ x -/ fun_prop)
lemma Irho {f:ℕ→Space→ℝ} (t:∀ i,Trial (f i)) {V:Space→ℝ} (w:Weight V) : ∫ x,V x*rho f x=∑ i∈range 18,∫ x,V x*f i x^2 := by
  simp only [rho,mul_sum]
  --> ⊢ ∫ (x : Space), ∑ i ∈ range 18, V x * f i x ^ 2 = ∑ i ∈ range 18, ∫ (x : Space), V x * f i x ^ 2
  exact integral_finsetSum _ (by intros;/-> i✝ : ℕ;  a✝ : i✝ ∈ range 18  ⊢ Integrable (fun x => V x * f i✝ x ^ 2) volume -/ fun_prop)
lemma hfE (h:Geo.Facts) {f:ℕ→Space→ℝ} (t:∀ i,Trial (f i)) : hartreeFock nuclei (fun i:Fin 18=>f i) (fun i:Fin 18=>f i)=EE f := by
  have a : nuclearRepulsion nuclei=Enn := by rw [nuc h,nuclearRepulsion_nucleiOf];/-> ⊢ ∑ a ∈ range 12, ∑ b ∈ range a, ↑(Zn a) * ↑(Zn b) / √(∑ k ∈ range 3, (XX a k - XX b k) ^ 2) = Enn -/ rfl
  have b (x:Space) : (nuclei.map fun n=>n.1/‖x-n.2‖).sum= -VN x := by
    rw [nuc h,sum_nucleiOf];/-> ⊢ ∑ a ∈ range 12, (↑(Zn a), !₂[XX a 0, XX a 1, XX a 2]).1 / ‖x - (↑(Zn a), !₂[XX a 0, XX a 1, XX a 2]).2‖ = -VN x -/ simp [VN,Xp,div_eq_mul_inv]
  have c (x) : ∑ i:Fin 18,f i x^2=rho f x := by rw [rho,sum_range]
  have d (g) : selfRepulsion g=CC g g/2 := rfl
  have e (g) : gradientEnergy g=(∫ x,gradSq g x)/2 := by
    simp only [gradientEnergy,←sum_div,integral_div];/-> ⊢ (∫ (a : Space), ∑ i, (fderiv ℝ g a) (EuclideanSpace.single i 1) ^ 2) / 2 = (∫ (x : Space), gradSq g x) / 2 -/ rfl
  have k (i j) : CC (f i*f j) (f j*f i)=CC (f i*f j) (f i*f j) := by rw [mul_comm (f j)]
  have u (g:Space→ℝ) : CC (fun x=>g x+g x) (fun x=>g x+g x)=4*CC g g := by
    simp only [CC,←integral_const_mul];congr 1;ext x;congr 1;ext y;/-> x y : Space  ⊢ (g x + g x) * (g y + g y) / ‖x - y‖ = 4 * (g x * g y / ‖x - y‖) -/ ring
  have v : ∫ x,VN x*(rho f x+rho f x)=2*∫ x,VN x*rho f x := by
    rw [←integral_const_mul];congr 1;ext x;/-> x : Space  ⊢ VN x * (rho f x + rho f x) = 2 * (VN x * rho f x) -/ ring
  unfold EE
  --> ⊢ … = Enn + 2 * ∑ i ∈ range 18, form₁ VN (f i) (f i) + (2 * ∑ i ∈ range 18, ∑ j ∈ range 18, CC (f i * f i) (f j * f j) - ∑ i ∈ range 18, ∑ j ∈ range 18, CC (f i * f j) (f j * f i))
  rw [sum_congr rfl fun i _=>sum_congr rfl fun j _=>k i j]
  --> ⊢ … = … + (… - ∑ i ∈ range 18, ∑ j ∈ range 18, CC (f i * f j) (f i * f j))
  simp only [hartreeFock,oneSpin,electrostatic,a,b,c,d,e,u,v,neg_mul,integral_neg,Irho t wVN,CCrho t,form₁_self wVN (t _),sum_add_distrib,sum_range,←sum_div]
  ring
end
end

-- Module Rad
def Rad.Facts : Prop :=
  (((Numerics.«rr» (0 : ℕ)) = (0 : ℝ)) ∧ (((1 : ℕ) ≤ Numerics.«nn») ∧ (Numerics.«nn» ≤ Numerics.«NN»))) ∧
  (∀ «i» : ℕ, «i» < Numerics.«NN» → ((Numerics.«rr» «i») < (Numerics.«rr» («i» + (1 : ℕ))))) ∧
  (∀ «a» : ℕ, «a» < (22 : ℕ) → (∀ «i» : ℕ, «i» < Numerics.«nn» → ((0 : ℝ) … (the rest restates the numerics in Lean)
section
open MeasureTheory QM Numerics Finset
noncomputable section
def ix (d:ℝ) := Nat.findGreatest (fun i=>rr i≤d) NN
lemma ixN (d) : ix d≤NN := Nat.findGreatest_le _
lemma ixg {i d} (a:i≤NN) (b:rr i≤d) : i≤ ix d := Nat.le_findGreatest a b
lemma ixu {d} (a:ix d<NN) : d<rr (ix d+1) := by by_contra! b;have:=ixg a b;/-> b : rr (ix d + 1) ≤ d;  this : (ix d).succ ≤ ix d  ⊢ False -/ omega
@[fun_prop] lemma ixm : Measurable ix := Monotone.measurable fun a b h=>Nat.findGreatest_mono_left (fun _ k=>le_trans k h) _
lemma ixb (c:ℕ→ℝ) : ∃ B,∀ d,|c (ix d)|≤B := ⟨∑ i∈range (NN+1),|c i|,fun d=>single_le_sum (f:=fun i=>|c i|) (fun _ _=>abs_nonneg _) (mem_range_succ_iff.2 (ixN d))⟩
lemma ixc (c:ℕ→ℝ) : Measurable fun d=>c (ix d) := (measurable_of_countable c).comp ixm
lemma ixL (c:ℕ→ℝ) : LocallyIntegrable fun d=>c (ix d) := by
  obtain ⟨B,b⟩:=ixb c
  --> B : ℝ;  b : ∀ (d : ℝ), |c (ix d)| ≤ B
  exact (memLp_top_of_bound (ixc c).aestronglyMeasurable B (.of_forall b)).locallyIntegrable le_top
def st (a c:ℕ) (x:Space) := cf a c (ix ‖x-Xp a‖)
@[fun_prop] lemma sst (a c) : Slow (st a c) := by
  obtain ⟨B,b⟩:=ixb (cf a c)
  --> B : ℝ;  b : ∀ (d : ℝ), |cf a c (ix d)| ≤ B
  exact ⟨(ixc _).comp (by fun_prop),B,0,fun x=>by simpa [st] using b _⟩
def gr (a c:ℕ) (r:ℝ) := cf a c (ix r)/max r (rr 1)^2
def gf (a c:ℕ) (x:Space) := timesHarmonic (gr a c) 0 0 (x-Xp a)
variable (h:Rad.Facts)
include h
lemma rmo {i j} (a:i≤j) (b:j≤NN) : rr i≤rr j := by
  induction j,a using Nat.le_induction with
  --> b : i ≤ NN  ⊢ rr i ≤ rr i
  | base => rfl
  --> k : j ≤ NN → rr i ≤ rr j;  b : j + 1 ≤ NN  ⊢ rr i ≤ rr (j + 1)
  | succ j _ k => exact (k (by omega)).trans (h.2.1 j b).le
lemma rno {i} (b:i≤NN) : 0≤rr i := h.1.1 ▸ rmo h (Nat.zero_le _) b
lemma r1p : 0<rr 1 := by have:=h.1.2;/-> this : 1 ≤ nn ∧ nn ≤ NN -/ exact h.1.1 ▸ h.2.1 0 (by omega)
lemma ixl {d} (a:0≤d) : rr (ix d)≤d := Nat.findGreatest_spec (P:=fun i=>rr i≤d) (Nat.zero_le _) (h.1.1.le.trans a)
lemma ixs {d j} (a:0≤d) (b:d<rr (j+1)) : ix d≤j := by
  by_contra! c;/-> c : j < ix d  ⊢ False -/ linarith [rmo h (show j+1≤_ from c) (ixN d),ixl h a]
lemma cells (G:ℕ→ℝ→ℝ) (c:∀ i,Continuous (G i)) (z:∀ i,nn≤ i → ∀ r,G i r=0) : ∫ r in Set.Ioi 0,G (ix r) r=∑ i∈range nn,∫ r in rr i..rr (i+1),G i r := by
  have n:=h.1.2.2
  --> n : nn ≤ NN
  have l (i) (a:i<nn):=(h.2.1 i (by omega)).le
  --> l : ∀ i < nn, rr i ≤ rr (i + 1)
  have e (i) (a:i<nn) : Set.EqOn (G i) (fun r=>G (ix r) r) (Set.Ioo (rr i) (rr (i+1))) := fun r b=>by
    --> i : ℕ;  a : i < nn;  r : ℝ;  b : r ∈ Set.Ioo (rr i) (rr (i + 1))  ⊢ G i r = (fun r => G (ix r) r) r
    simp only [le_antisymm (ixs h ((rno h (by omega)).trans b.1.le) b.2) (ixg (by omega) b.1.le)]
  trans ∫ r in rr 0..rr nn,G (ix r) r
  --> ⊢ ∫ (r : ℝ) in Set.Ioi 0, G (ix r) r = ∫ (r : ℝ) in rr 0..rr nn, G (ix r) r
  · rw [h.1.1,intervalIntegral.integral_of_le (rno h n)]
    --> ⊢ ∫ (r : ℝ) in Set.Ioi 0, G (ix r) r = ∫ (x : ℝ) in Set.Ioc 0 (rr nn), G (ix x) x ∂volume
    exact setIntegral_eq_of_subset_of_forall_diff_eq_zero measurableSet_Ioi Set.Ioc_subset_Ioi_self fun r b=>z _ (ixg n (not_le.1 fun k=>b.2 ⟨b.1,k⟩).le) _
  --> ⊢ ∫ (r : ℝ) in rr 0..rr nn, G (ix r) r = ∑ i ∈ range nn, ∫ (r : ℝ) in rr i..rr (i + 1), G i r
  rw [←intervalIntegral.sum_integral_adjacent_intervals]
  --> ⊢ ∑ k ∈ range nn, ∫ (x : ℝ) in rr k..rr (k + 1), G (ix x) x = …
  · refine sum_congr rfl fun i a=>?_
    --> i : ℕ;  a : i ∈ range nn
    --> ⊢ ∫ (x : ℝ) in rr i..rr (i + 1), G (ix x) x = ∫ (r : ℝ) in rr i..rr (i + 1), G i r
    rw [mem_range] at a
    --> a : i < nn
    simp only [intervalIntegral.integral_of_le (l i a),integral_Ioc_eq_integral_Ioo]
    --> ⊢ ∫ (x : ℝ) in Set.Ioo (rr i) (rr (i + 1)), G (ix x) x ∂volume = ∫ (r : ℝ) in Set.Ioo (rr i) (rr (i + 1)), G i r ∂volume
    exact (setIntegral_congr_fun measurableSet_Ioo (e i a)).symm
  --> ⊢ ∀ k < nn, IntervalIntegrable (fun r => G (ix r) r) volume (rr k) (rr (k + 1))
  intro i a
  --> i : ℕ;  a : i < nn  ⊢ IntervalIntegrable (fun r => G (ix r) r) volume (rr i) (rr (i + 1))
  rw [intervalIntegrable_iff_integrableOn_Ioo_of_le (l i a)]
  --> ⊢ IntegrableOn (fun r => G (ix r) r) (Set.Ioo (rr i) (rr (i + 1))) volume
  exact ((c i).integrableOn_Icc.mono_set Set.Ioo_subset_Icc_self).congr_fun (e i a) measurableSet_Ioo
lemma wno {a} (A:a<22) (i) : 0≤cf a 0 i := by
  unfold cf;split_ifs;rfl;/-> h✝ : ¬(i = 0 ∨ nn ≤ i)  ⊢ 0 ≤ cf0 a 0 i -/ exact h.2.2.1 a A i (by omega)
set_option maxHeartbeats 1500000 in
lemma ricc {a l} (A:a<22) (L:l<2) {R:ℝ→ℝ} (t:Test R) : 0≤radialEnergy (fun r=>cf a 0 (ix r)) (fun r=>cf a 1 (ix r)) l R+(∫ r in Set.Ioi 0,hh a l 2 (ix r)*R r)^2+(∫ r in Set.Ioi 0,hh a l 3 (ix r)*R r)^2 := by
  have cR:=t.1.continuous
  --> cR : Continuous R
  have cD:=t.1.continuous_deriv (by simp)
  --> cD : Continuous (deriv R)
  have n:=h.1.2.2
  --> n : nn ≤ NN
  let G i (r:ℝ):=cf a 0 i*((r^2*deriv R r^2+l*(l+1)*R r^2)/2)+r^2*cf a 1 i*R r^2
  have cG (i) : Continuous (G i) := by unfold G;/-> ⊢ Continuous fun r => cf a 0 i * ((r ^ 2 * deriv R r ^ 2 + ↑l * (↑l + 1) * R r ^ 2) / 2) + r ^ 2 * cf a 1 i * R r ^ 2 -/ fun_prop
  let Y c n:=∑ i∈range n,∫ r in rr i..rr (i+1),hh a l c i*R r
  have y (c) : ∫ r in Set.Ioi 0,hh a l c (ix r)*R r=Y c nn := cells h (fun i r=>hh a l c i*R r) (by intros;fun_prop) (by intro i k r;/-> c i : ℕ;  k : nn ≤ i;  r : ℝ  ⊢ hh a l c i * R r = 0 -/ simp [hh,cf,k])
  rw [y,y,show radialEnergy _ _ l R=_ from cells h G cG (by intro i k r;/-> i : ℕ;  k : nn ≤ i;  r : ℝ  ⊢ G i r = 0 -/ simp [G,cf,k])]
  --> ⊢ 0 ≤ (∑ i ∈ range nn, ∫ (r : ℝ) in rr i..rr (i + 1), G i r) + Y 2 nn ^ 2 + Y 3 nn ^ 2
  let Q (m:ℕ→ℝ) (x y z:ℝ):=m 0*(x*x)+2*(m 1*(x*y))+2*(m 2*(x*z))+m 3*(y*y)+2*(m 4*(y*z))+m 5*(z*z)
  have B:=h.2.2.2.2.1 a A l L
  --> B : mm a l 0 1 ≤ 0 ∧ mm a l 0 nn = 0 ∧ mm a l 1 nn = 0 ∧ mm a l 2 nn = 0 ∧ mm a l 3 nn = -1 ∧ mm a l 4 nn = 0 ∧ mm a l 5 nn = -1
  have K (i) (p:1≤ i) (q:i≤nn) : Q (mm a l · i) (R (rr i)) (Y 2 i) (Y 3 i)≤∑ j∈range i,∫ r in rr j..rr (j+1),G j r := by
    induction i,p using Nat.le_induction with
    --> q : 1 ≤ nn
    --> ⊢ Q (fun x => mm a l x 1) (R (rr 1)) (Y 2 1) (Y 3 1) ≤ ∑ j ∈ range 1, ∫ (r : ℝ) in rr j..rr (j + 1), G j r
    | base => simpa [Q,Y,G,hh,cf] using mul_nonpos_of_nonpos_of_nonneg B.1 (mul_self_nonneg (R (rr 1)))
    | succ i p ih =>
      --> ih : i ≤ nn → Q (fun x => mm a l x i) (R (rr i)) (Y 2 i) (Y 3 i) ≤ ∑ j ∈ range i, ∫ (r : ℝ) in rr j..rr (j + 1), G j r
      --> q : i + 1 ≤ nn
      --> ⊢ Q (fun x => mm a l x (i + 1)) (R (rr (i + 1))) (Y 2 (i + 1)) (Y 3 (i + 1)) ≤ ∑ j ∈ range (i + 1), …
      have lt:=h.2.1 i (by omega)
      --> lt : rr i < rr (i + 1)
      have r0:=rno h (i:=i) (by omega)
      --> r0 : 0 ≤ rr i
      let m c r:=mm a l c i+(r-rr i)*dm a l c i
      let y c r:=Y c i+∫ s in rr i..r,hh a l c i*R s
      have me (c) : mm a l c (i+1)=m c (rr (i+1)) := by
        simp only [m,dm];rw [mul_div_cancel₀ _ (sub_pos.2 lt).ne'];/-> ⊢ mm a l c (i + 1) = mm a l c i + (mm a l c (i + 1) - mm a l c i) -/ ring
      let F r:=Q (m · r) (R r) (y 2 r) (y 3 r)
      have D (r) : ∃ d,HasDerivAt F d r∧(r∈Set.Ioo (rr i) (rr (i+1))→d≤G i r) := by
        have M (c) : HasDerivAt (m c) (dm a l c i) r := by simpa [m] using (((hasDerivAt_id r).sub_const (rr i)).mul_const (dm a l c i)).const_add (mm a l c i)
        have U (c) : HasDerivAt (y c) (hh a l c i*R r) r := ((cR.const_mul _).integral_hasStrictDerivAt _ _).hasDerivAt.const_add _
        have X:=(t.1.differentiable (by simp) r).hasDerivAt
        --> X : HasDerivAt R (deriv R r) r
        refine ⟨_,((((((M 0).mul (X.mul X)).add (((M 1).mul (X.mul (U 2))).const_mul 2)).add (((M 2).mul (X.mul (U 3))).const_mul 2)).add ((M 3).mul ((U 2).mul (U 2)))).add (((M 4).mul ((U 2).mul (U 3))).const_mul 2)).add ((M 5).mul ((U 3).mul (U 3))),fun ⟨u,v⟩=>?_⟩
        --> x✝ : r ∈ Set.Ioo (rr i) (rr (i + 1));  u : rr i < r;  v : r < rr (i + 1)  ⊢ (long)
        have P (e) (k:e<2):=(h.2.2.2.1 a A l L i q e k).resolve_left (by omega) (fun j=>if j=0 then deriv R r else if j=1 then R r else y j r)
        --> P : ∀ e < 2, 0 ≤ ∑ i_1 ∈ range 4, ∑ j ∈ range 4, (if i_1 = 0 then deriv R r else if i_1 = 1 then R r else y i_1 r) * (fun p q => ric a l i (i + e) (4 * p + q)) i_1 j * if j = 0 then deriv R r else if j = 1 then R r else y j r
        --> ⊢ (long)
        have Z:=add_nonneg (mul_nonneg (sub_pos.2 v).le (P 0 (by omega))) (mul_nonneg (sub_pos.2 u).le (P 1 (by omega)))
        have s1:rr i^2≤r^2 := by gcongr
        have s2:r^2≤rr (i+1)^2 := pow_le_pow_left₀ (r0.trans u.le) v.le 2
        have V:min (cf a 1 i*rr i^2) (cf a 1 i*rr (i+1)^2)≤cf a 1 i*r^2 := by
          rcases le_total 0 (cf a 1 i) with k|k
          --> k : 0 ≤ cf a 1 i
          exacts [min_le_of_left_le (mul_le_mul_of_nonneg_left s1 k),min_le_of_right_le (mul_le_mul_of_nonpos_left s2 k)]
        have V1:=mul_le_mul_of_nonneg_left V (mul_nonneg (sub_pos.2 lt).le (sq_nonneg (R r)))
        --> V1 : (rr (i + 1) - rr i) * R r ^ 2 * min (cf a 1 i * rr i ^ 2) (cf a 1 i * rr (i + 1) ^ 2) ≤ (rr (i + 1) - rr i) * R r ^ 2 * (cf a 1 i * r ^ 2)
        --> ⊢ (long)
        have V2:=mul_le_mul_of_nonneg_left s1 (mul_nonneg (mul_nonneg (sub_pos.2 lt).le (wno h A i)) (sq_nonneg (deriv R r)))
        --> V2 : (rr (i + 1) - rr i) * cf a 0 i * deriv R r ^ 2 * rr i ^ 2 ≤ (rr (i + 1) - rr i) * cf a 0 i * deriv R r ^ 2 * r ^ 2
        --> ⊢ (long)
        apply le_of_mul_le_mul_left _ (sub_pos.2 lt)
        norm_num [sum_range_succ,ric,me,m] at Z
        simp only [G,m,Pi.mul_apply]
        linear_combination Z+V1+V2/2
      choose d d1 d2 using D
      --> d : ℝ → ℝ;  d1 : ∀ (r : ℝ), HasDerivAt F (d r) r;  d2 : ∀ r ∈ Set.Ioo (rr i) (rr (i + 1)), d r ≤ G i r
      have I:=intervalIntegral.sub_le_integral_of_hasDeriv_right_of_le lt.le (fun r _=>(d1 r).continuousAt.continuousWithinAt) (fun r _=>(d1 r).hasDerivWithinAt) (cG i).integrableOn_Icc d2
      --> I : F (rr (i + 1)) - F (rr i) ≤ ∫ (y : ℝ) in rr i..rr (i + 1), G i y
      have e:F (rr i)=Q (mm a l · i) (R (rr i)) (Y 2 i) (Y 3 i) := by simp [F,m,y]
      have ye (c) : Y c (i+1)=y c (rr (i+1)) := sum_range_succ _ _
      simp only [me,ye,sum_range_succ]
      --> ⊢ Q (fun x => m x (rr (i + 1))) (R (rr (i + 1))) (y 2 (rr (i + 1))) (y 3 (rr (i + 1))) ≤ (∑ j ∈ range i, …) + ∫ (r : ℝ) in rr i..rr (i + 1), G i r
      change F _≤_
      --> ⊢ F (rr (i + 1)) ≤ (∑ j ∈ range i, ∫ (r : ℝ) in rr j..rr (j + 1), G j r) + ∫ (r : ℝ) in rr i..rr (i + 1), G i r
      linarith only [I,e,ih (by omega)]
  have k:=K nn h.1.2.1 le_rfl
  --> k : Q (fun x => mm a l x nn) (R (rr nn)) (Y 2 nn) (Y 3 nn) ≤ ∑ j ∈ range nn, ∫ (r : ℝ) in rr j..rr (j + 1), G j r
  simp only [Q,B.2] at k
  --> k : 0 * (R (rr nn) * R (rr nn)) + 2 * (0 * (R (rr nn) * Y 2 nn)) + 2 * (0 * (R (rr nn) * Y 3 nn)) + -1 * (Y 2 nn * Y 2 nn) + 2 * (0 * (Y 2 nn * Y 3 nn)) + -1 * (Y 3 nn * Y 3 nn) ≤ …
  linarith only [k]
lemma gfm (a c) : MemLp (gf a c) 2 := by
  have p:=r1p h
  --> p : 0 < rr 1
  obtain ⟨B,b⟩:=ixb (cf a c)
  --> B : ℝ;  b : ∀ (d : ℝ), |cf a c (ix d)| ≤ B
  have B0:=(abs_nonneg _).trans (b 0)
  --> B0 : 0 ≤ B
  have cs:Continuous (solidHarmonic 0 0) := by fun_prop
  obtain ⟨C,k⟩:=(isCompact_closedBall (0:Space) 1).exists_bound_of_continuousOn cs.continuousOn
  --> C : ℝ;  k : ∀ x ∈ Metric.closedBall 0 1, ‖solidHarmonic 0 0 x‖ ≤ C
  have mg:Measurable (gr a c):=(ixc _).div (by fun_prop)
  refine HasCompactSupport.memLp_of_bound (C:=B/rr 1^2*C) (HasCompactSupport.intro (isCompact_closedBall (Xp a) (rr nn)) fun x u=>?_) ?_ ?_
  --> x : Space;  u : x ∉ Metric.closedBall (Xp a) (rr nn)  ⊢ gf a c x = 0
  · have:nn≤ ix ‖x-Xp a‖:=ixg h.1.2.2 (by rw [mem_closedBall_iff_norm] at u;/-> u : ¬‖x - Xp a‖ ≤ rr nn  ⊢ rr nn ≤ ‖x - Xp a‖ -/ linarith)
    simp [gf,timesHarmonic,gr,cf,this]
  --> ⊢ AEStronglyMeasurable (gf a c) volume
  all_goals first
  | (apply Measurable.aestronglyMeasurable;unfold gf timesHarmonic;fun_prop)
  | skip
  --> ⊢ ∀ᵐ (x : Space), ‖gf a c x‖ ≤ B / rr 1 ^ 2 * C
  refine .of_forall fun x=>?_
  --> x : Space
  rw [gf,timesHarmonic,norm_mul]
  --> ⊢ ‖gr a c ‖x - Xp a‖‖ * ‖solidHarmonic 0 0 (‖x - Xp a‖⁻¹ • (x - Xp a))‖ ≤ B / rr 1 ^ 2 * C
  refine mul_le_mul ?_ (k _ (by simp [norm_smul,inv_mul_le_one])) (norm_nonneg _) (by positivity)
  --> ⊢ ‖gr a c ‖x - Xp a‖‖ ≤ B / rr 1 ^ 2
  rw [gr,Real.norm_eq_abs,abs_div,abs_sq]
  --> ⊢ |cf a c (ix ‖x - Xp a‖)| / max ‖x - Xp a‖ (rr 1) ^ 2 ≤ B / rr 1 ^ 2
  gcongr
  --> ⊢ |cf a c (ix ‖x - Xp a‖)| ≤ B
  exacts [b _,le_max_right _ _]
lemma gfn (a c) : ∫ x,gf a c x^2≤hn a c := by
  have p:=r1p h
  --> p : 0 < rr 1
  have n:=h.1.2.2
  --> n : nn ≤ NN
  have i:=(gfm h a c).integrable_sq.comp_add_right (Xp a)
  --> i : Integrable (fun t => gf a c (t + Xp a) ^ 2) volume
  rw [←integral_add_right_eq_self _ (Xp a)]
  --> ⊢ ∫ (x : Space), gf a c (x + Xp a) ^ 2 ∂volume ≤ hn a c
  simp only [gf,add_sub_cancel_right,sq] at i ⊢
  --> i : Integrable (fun t => timesHarmonic (gr a c) 0 0 t * timesHarmonic (gr a c) 0 0 t) volume
  --> ⊢ ∫ (x : Space), timesHarmonic (gr a c) 0 0 x * timesHarmonic (gr a c) 0 0 x ∂volume ≤ hn a c
  rw [integral_timesHarmonic_mul_timesHarmonic (by simp) (by simp) i,if_pos ⟨rfl,rfl⟩]
  --> ⊢ ∫ (r : ℝ) in Set.Ioi 0, r ^ 2 * (gr a c r * gr a c r) ≤ hn a c
  let G i (r:ℝ):=r^2*(cf a c i^2/max r (rr 1)^4)
  have C (i) : Continuous (G i) := by unfold G;/-> ⊢ Continuous fun r => r ^ 2 * (cf a c i ^ 2 / max r (rr 1) ^ 4) -/ fun_prop (disch:=intros;/-> x✝ : ℝ  ⊢ max x✝ (rr 1) ^ 4 ≠ 0 -/ positivity)
  have e (r) : r^2*(gr a c r*gr a c r)=G (ix r) r := by simp only [G,gr];/-> ⊢ r ^ 2 * (cf a c (ix r) / max r (rr 1) ^ 2 * (cf a c (ix r) / max r (rr 1) ^ 2)) = r ^ 2 * (cf a c (ix r) ^ 2 / max r (rr 1) ^ 4) -/ ring
  simp only [e]
  --> ⊢ ∫ (r : ℝ) in Set.Ioi 0, G (ix r) r ≤ hn a c
  rw [cells h G C (by intro i k r;simp [G,cf,k])]
  --> ⊢ ∑ i ∈ range nn, ∫ (r : ℝ) in rr i..rr (i + 1), G i r ≤ hn a c
  refine sum_le_sum fun i k=>?_
  --> i : ℕ;  k : i ∈ range nn
  --> ⊢ … ≤ (rr (i + 1) - rr i) * (rr (i + 1) ^ 2 * (cf a c i ^ 2 / max (rr i) (rr 1) ^ 4))
  rw [mem_range] at k
  --> k : i < nn
  rw [←smul_eq_mul,←intervalIntegral.integral_const]
  --> ⊢ … ≤ ∫ (x : ℝ) in rr i..rr (i + 1), rr (i + 1) ^ 2 * …
  refine intervalIntegral.integral_mono_on (h.2.1 i (by omega)).le ((C i).intervalIntegrable _ _) intervalIntegrable_const fun r ⟨u,v⟩=>?_
  --> r : ℝ;  x✝ : r ∈ Set.Icc (rr i) (rr (i + 1));  u : rr i ≤ r;  v : r ≤ rr (i + 1)
  --> ⊢ G i r ≤ rr (i + 1) ^ 2 * (cf a c i ^ 2 / max (rr i) (rr 1) ^ 4)
  have:=(rno h (i:=i) (by omega)).trans u
  --> this : 0 ≤ r
  simp only [G];/-> ⊢ r ^ 2 * (cf a c i ^ 2 / max r (rr 1) ^ 4) ≤ rr (i + 1) ^ 2 * (cf a c i ^ 2 / max (rr i) (rr 1) ^ 4) -/ gcongr
lemma rad3 {a} (A:a<22) {f:Space→ℝ} (t:Test f) : -((∫ x,f x*gf a 2 x)^2+(∫ x,f x*gf a 3 x)^2)≤∫ x,st a 0 x*(gradSq f x/2)+st a 1 x*f x^2 := by
  have s:=sum_radialEnergy_le (Xp a) 1 t (fun r _=>wno h A (ix r)) (ixL _) (v:=fun r=>cf a 1 (ix r)) (by
    --> ⊢ LocallyIntegrable (fun r => r ^ 2 * cf a 1 (ix r)) volume
    rw [←locallyIntegrableOn_univ]
    --> ⊢ LocallyIntegrableOn (fun r => r ^ 2 * cf a 1 (ix r)) Set.univ volume
    exact ((ixL _).locallyIntegrableOn _).continuousOn_mul (by fun_prop) isOpen_univ.isLocallyClosed) (ixc _) (ixc _) (fun R t=>by simpa [hh] using ricc h A one_lt_two t)
  --> s : ∑ l ∈ range 1, ∑ m ∈ Icc (-↑l) ↑l, radialEnergy (fun r => cf a 0 (ix r)) (fun r => cf a 1 (ix r)) l (partialWave (Xp a) l m f) ≤ ∫ (x : Space), cf a 0 (ix ‖x - Xp a‖) * (gradSq f x / 2) + cf a 1 (ix ‖x - Xp a‖) * f x ^ 2
  have r:=ricc h A two_pos (test_partialWave t (Xp a) 0 0)
  --> r : 0 ≤ radialEnergy (fun r => cf a 0 (ix r)) (fun r => cf a 1 (ix r)) 0 (partialWave (Xp a) 0 0 f) + (∫ (r : ℝ) in Set.Ioi 0, hh a 0 2 (ix r) * partialWave (Xp a) 0 0 f r) ^ 2 + (∫ (r : ℝ) in Set.Ioi 0, hh a 0 3 (ix r) * partialWave (Xp a) 0 0 f r) ^ 2
  have e (c) : ∫ x,f x*gf a c x=∫ r in Set.Ioi 0,hh a 0 c (ix r)*partialWave (Xp a) 0 0 f r := by
    simp only [mul_comm (f _),gf]
    --> ⊢ ∫ (x : Space), timesHarmonic (gr a c) 0 0 (x - Xp a) * f x = …
    rw [integral_timesHarmonic_mul _ ((gfm h a c).integrable_mul (q:=2) (Decays₂.memLp (by fun_prop)))]
    --> ⊢ ∫ (r : ℝ) in Set.Ioi 0, r ^ 2 * (gr a c r * partialWave (Xp a) 0 0 f r) = …
    refine setIntegral_congr_fun measurableSet_Ioi fun r (p:0<r)=>?_
    --> r : ℝ;  p : 0 < r
    --> ⊢ r ^ 2 * (gr a c r * partialWave (Xp a) 0 0 f r) = hh a 0 c (ix r) * partialWave (Xp a) 0 0 f r
    by_cases z:ix r=0
    --> z : ix r = 0
    · simp [gr,hh,cf,z]
    --> z : ¬ix r = 0
    simp only [gr,hh,if_true,max_eq_left ((rmo h (i:=1) (by omega) (ixN r)).trans (ixl h p.le))]
    --> ⊢ r ^ 2 * (cf a c (ix r) / r ^ 2 * partialWave (Xp a) 0 0 f r) = cf a c (ix r) * partialWave (Xp a) 0 0 f r
    field_simp
  simp at s
  --> s : radialEnergy (fun r => cf a 0 (ix r)) (fun r => cf a 1 (ix r)) 0 (partialWave (Xp a) 0 0 f) ≤ …
  simp only [e,st]
  --> ⊢ -((∫ (r : ℝ) in Set.Ioi 0, hh a 0 2 (ix r) * partialWave (Xp a) 0 0 f r) ^ 2 + (∫ (r : ℝ) in Set.Ioi 0, hh a 0 3 (ix r) * partialWave (Xp a) 0 0 f r) ^ 2) ≤ ∫ (x : Space), cf a 0 (ix ‖x - Xp a‖) * (gradSq f x / 2) + cf a 1 (ix ‖x - Xp a‖) * f x ^ 2
  linarith
end
end

-- Module Ons
section
open MeasureTheory QM Numerics Finset
noncomputable section
lemma svp (j) : 0<sv j := by unfold sv;/-> ⊢ 0 < 12e-3 * 2.1 ^ j -/ positivity
lemma wdp (j) : 0<wd j := by unfold wd;/-> ⊢ 0 < 2e-2 * 1.22 ^ j -/ positivity
lemma sfe (s d:ℝ) : sf s (d^2)=softCoulomb (1/√s) d := by rw [softCoulomb_eq_boys];/-> ⊢ sf s (d ^ 2) = 2 * (1 / √s) / √Real.pi * boys 0 ((1 / √s) ^ 2 * d ^ 2) -/ rfl
def II := range 22 ×ˢ range 10
def ph (t:ℕ) (w:ℝ) (x:Space) := ∑ a∈II,qq t a.1 a.2*softCoulomb (1/√(w+sv a.2)) ‖x-Xp a.1‖
@[fun_prop] lemma sph (t w) : Slow (ph t w) := by unfold ph;/-> ⊢ Slow fun x => ∑ a ∈ II, qq t a.1 a.2 * softCoulomb (1 / √(w + sv a.2)) ‖x - Xp a.1‖ -/ fun_prop
lemma DDe (t) : DD t=∑ a∈II,∑ b∈II,qq t a.1 a.2*softCoulomb (1/√(sv a.2+sv b.2)) ‖Xp a.1-Xp b.1‖*qq t b.1 b.2 := by
  have this (a b) : ds a b=‖Xp a-Xp b‖^2 := by simp [nsq,ds,sum_range_succ]
  simp only [DD,II,sum_product,this,sfe]
def UU : ℕ→Space→ℝ
  | 0=>fun x=>ph 1 (wd 0) x-se 0
  | n+1=>fun x=>max (UU n x) (ph 1 (wd n) x-se n)
@[fun_prop] lemma sUU (n) : Slow (UU n) := by induction n <;> unfold UU <;> fun_prop
lemma UUe (n x) : ∃ k,UU n x=ph 1 (wd k) x-se k := by
  induction n with
  --> ⊢ ∃ k, UU 0 x = ph 1 (wd k) x - se k
  | zero => exact ⟨0,rfl⟩
  --> h : ∃ k, UU n x = ph 1 (wd k) x - se k  ⊢ ∃ k, UU (n + 1) x = ph 1 (wd k) x - se k
  | succ n h => simp only [UU,max_def];split_ifs;/-> h✝ : UU n x ≤ ph 1 (wd n) x - se n  ⊢ ∃ k, ph 1 (wd n) x - se n = ph 1 (wd k) x - se k -/ exacts [⟨n,rfl⟩,h]
lemma UUl (n x k) (h:k<n) : ph 1 (wd k) x-se k≤UU n x := by
  induction n with
  --> h : k < 0  ⊢ ph 1 (wd k) x - se k ≤ UU 0 x
  | zero => omega
  --> i : k < n → ph 1 (wd k) x - se k ≤ UU n x;  h : k < n + 1  ⊢ ph 1 (wd k) x - se k ≤ UU (n + 1) x
  | succ n i => simp only [UU];/-> ⊢ ph 1 (wd k) x - se k ≤ max (UU n x) (ph 1 (wd n) x - se n) -/ grind
lemma ons1 {f} (o:Orbitals 18 f) : 2*(∑ i∈range 18,∫ x,UU 32 x*f i x^2)-DD 1≤∑ i∈range 18,∑ j∈range 18,(CC (f i*f i) (f j*f j)-CC (f i*f j) (f j*f i)) := by
  let V (x:Config 18):=DD 1/2+∑ i,-UU 32 (x i)+∑ i,∑ j∈Iio i,1/‖x i-x j‖
  have t:TwoBody V (DD 1/2) (fun x=> -UU 32 x) (fun x y=>1/‖x-y‖) := {eq:=fun _=>rfl,symm:=fun x y=>by rw [norm_sub_rev]}
  have e:=(elements_mean t).single o (n:=0) (β:=f) ⟨by simp,by simp⟩ rfl
  have p:0≤∫ x,V x*(occupy 18 18 f f x*occupy 18 18 f f x) := by
    refine integral_nonneg_of_ae (ae_distinct.mono fun x d=>mul_nonneg ?_ (mul_self_nonneg _))
    --> x : Config 18;  d : ∀ (i j : Fin 18), i ≠ j → x i ≠ x j  ⊢ 0 ≤ V x
    choose k hk using UUe 32
    --> k : Space → ℕ;  hk : ∀ (x : Space), UU 32 x = ph 1 (wd (k x)) x - se (k x)
    have a:=onsager_clouds x (fun i=>wdp (k (x i))) II (fun a=>qq 1 a.1 a.2) (fun a=>Xp a.1) (fun a _=>svp a.2)
    --> a : ∑ i, (∑ a ∈ II, qq 1 a.1 a.2 * softCoulomb (1 / √(wd (k (x i)) + sv a.2)) ‖x i - Xp a.1‖ - 1 / √(2 * Real.pi * wd (k (x i)))) - (∑ a ∈ II, ∑ b ∈ II, qq 1 a.1 a.2 * softCoulomb (1 / √(sv a.2 + sv b.2)) ‖Xp a.1 - Xp b.1‖ * qq 1 b.1 b.2) / 2 ≤ ∑ i, ∑ j < i, softCoulomb (1 / √(wd (k (x i)) + wd (k (x j)))) ‖x i - x j‖
    have b:=a.trans (sum_le_sum fun i _=>sum_le_sum fun j hj=>softCoulomb_le _ (norm_sub_pos_iff.2 (d i j (mem_Iio.1 hj).ne')))
    --> b : ∑ i, (∑ a ∈ II, qq 1 a.1 a.2 * softCoulomb (1 / √(wd (k (x i)) + sv a.2)) ‖x i - Xp a.1‖ - 1 / √(2 * Real.pi * wd (k (x i)))) - (∑ a ∈ II, ∑ b ∈ II, qq 1 a.1 a.2 * softCoulomb (1 / √(sv a.2 + sv b.2)) ‖Xp a.1 - Xp b.1‖ * qq 1 b.1 b.2) / 2 ≤ ∑ i, ∑ i_1 < i, 1 / ‖x i - x i_1‖
    rw [←DDe] at b
    --> b : … - DD 1 / 2 ≤ ∑ i, ∑ i_1 < i, 1 / ‖x i - x i_1‖
    simp only [V,sum_neg_distrib,hk,ph,se]
    --> ⊢ 0 ≤ DD 1 / 2 + -∑ x_1, (∑ a ∈ II, qq 1 a.1 a.2 * softCoulomb (1 / √(wd (k (x x_1)) + sv a.2)) ‖x x_1 - Xp a.1‖ - 1 / √(2 * Real.pi * wd (k (x x_1)))) + ∑ i, ∑ j < i, 1 / ‖x i - x j‖
    linarith
  rw [e] at p
  simp only [range_zero,sum_empty,sum_const_zero,neg_mul,integral_neg,sum_neg_distrib,mul_one_div] at p
  --> p : 0 ≤ (DD 1 / 2 + -∑ x ∈ range 18, ∫ (a : Space), UU 32 a * (f x a * f x a)) + -0 + (∑ x ∈ range 18, ∑ x_1 ∈ range 18, ((∫ (y : Space) (z : Space), (f x * f x) y * (f x_1 * f x_1) z / ‖y - z‖) - ∫ (y : Space) (z : Space), (f x * f x_1) y * (f x_1 * f x) z / ‖y - z‖) + 0 + 0 + 0) / 2
  simp only [CC,sq]
  --> ⊢ (2 * ∑ x ∈ range 18, ∫ (x_1 : Space), UU 32 x_1 * (f x x_1 * f x x_1)) - DD 1 ≤ ∑ i ∈ range 18, ∑ j ∈ range 18, ((∫ (x : Space) (y : Space), (f i * f i) x * (f j * f j) y / ‖x - y‖) - ∫ (x : Space) (y : Space), (f i * f j) x * (f j * f i) y / ‖x - y‖)
  linarith
def cl (a:ℕ×ℕ) (x:Space) := (1/√(Real.pi*sv a.2))^3*hermiteGauss (1/sv a.2) 0 (Xp a.1-x)
@[fun_prop] lemma tcl (a) : Trial (cl a) := by have:=svp a.2;unfold cl;/-> this : 0 < sv a.2  ⊢ Trial fun x => (1 / √(Real.pi * sv a.2)) ^ 3 * hermiteGauss (1 / sv a.2) 0 (Xp a.1 - x) -/ fun_prop (disch:=positivity)
lemma hc1 (p X) : hermiteCoulomb 0 p 0 X=boys 0 (p*‖X‖^2) := by
  rw [show (0:Fin 3→ℕ)=![0,0,0] by decide,hermiteCoulomb_zero,nsq];simp
lemma cl1 (a x) : ∫ y,1/‖y-x‖*cl a y=softCoulomb (1/√(sv a.2)) ‖x-Xp a.1‖ := by
  have p:=svp a.2
  --> p : 0 < sv a.2
  simp only [cl,mul_left_comm (1/‖_‖),integral_const_mul]
  --> ⊢ (1 / √(Real.pi * sv a.2)) ^ 3 * ∫ (a_1 : Space), 1 / ‖a_1 - x‖ * hermiteGauss (1 / sv a.2) 0 (Xp a.1 - a_1) = …
  rw [hermiteGauss_coulomb (by positivity),hc1,softCoulomb_eq_boys,norm_sub_rev,one_div_pow _ 2,Real.sq_sqrt p.le,←mul_assoc,Real.sqrt_mul Real.pi_pos.le]
  --> ⊢ (1 / (√Real.pi * √(sv a.2))) ^ 3 * (2 * Real.pi / (1 / sv a.2)) * boys 0 (1 / sv a.2 * ‖x - Xp a.1‖ ^ 2) = 2 * (1 / √(sv a.2)) / √Real.pi * boys 0 (1 / sv a.2 * ‖x - Xp a.1‖ ^ 2)
  congr 1
  --> ⊢ (1 / (√Real.pi * √(sv a.2))) ^ 3 * (2 * Real.pi / (1 / sv a.2)) = 2 * (1 / √(sv a.2)) / √Real.pi
  field_simp
  --> ⊢ Real.pi * sv a.2 = √Real.pi ^ 2 * √(sv a.2) ^ 2
  simp [p.le,Real.pi_pos.le,mul_comm]
lemma cl2 (a x) {s:ℝ} (q:0<s) : ∫ y,softCoulomb (1/√s) ‖y-x‖*cl a y=softCoulomb (1/√(sv a.2+s)) ‖Xp a.1-x‖ := by
  have p:=svp a.2
  --> p : 0 < sv a.2
  have r:=add_pos p q
  --> r : 0 < sv a.2 + s
  simp only [cl,mul_left_comm (softCoulomb _ _),integral_const_mul]
  --> ⊢ (1 / √(Real.pi * sv a.2)) ^ 3 * ∫ (a_1 : Space), softCoulomb (1 / √s) ‖a_1 - x‖ * hermiteGauss (1 / sv a.2) 0 (Xp a.1 - a_1) = …
  rw [hermiteGauss_softCoulomb (by positivity) (by positivity),hc1,softCoulomb_eq_boys]
  --> ⊢ (1 / √(Real.pi * sv a.2)) ^ 3 * (2 * Real.pi / (1 / sv a.2) * (1 / √s / √(1 / sv a.2 + (1 / √s) ^ 2)) * boys 0 (1 / sv a.2 * (1 / √s) ^ 2 / (1 / sv a.2 + (1 / √s) ^ 2) * ‖Xp a.1 - x‖ ^ 2)) = 2 * (1 / √(sv a.2 + s)) / √Real.pi * boys 0 ((1 / √(sv a.2 + s)) ^ 2 * ‖Xp a.1 - x‖ ^ 2)
  simp only [one_div_pow _ 2,Real.sq_sqrt q.le,Real.sq_sqrt r.le]
  --> ⊢ (1 / √(Real.pi * sv a.2)) ^ 3 * (2 * Real.pi / (1 / sv a.2) * (1 / √s / √(1 / sv a.2 + 1 / s)) * boys 0 (1 / sv a.2 * (1 / s) / (1 / sv a.2 + 1 / s) * ‖Xp a.1 - x‖ ^ 2)) = 2 * (1 / √(sv a.2 + s)) / √Real.pi * boys 0 (1 / (sv a.2 + s) * ‖Xp a.1 - x‖ ^ 2)
  rw [one_div_add_one_div p.ne' q.ne',←mul_assoc,Real.sqrt_div r.le,Real.sqrt_mul p.le,Real.sqrt_mul Real.pi_pos.le]
  --> ⊢ (1 / (√Real.pi * √(sv a.2))) ^ 3 * (2 * Real.pi / (1 / sv a.2) * (1 / √s / (√(sv a.2 + s) / (√(sv a.2) * √s)))) * boys 0 (1 / sv a.2 * (1 / s) / ((sv a.2 + s) / (sv a.2 * s)) * ‖Xp a.1 - x‖ ^ 2) = …
  congr 1
  --> ⊢ … = 2 * (1 / √(sv a.2 + s)) / √Real.pi
  · field_simp
    --> ⊢ Real.pi * sv a.2 = √Real.pi ^ 2 * √(sv a.2) ^ 2
    simp [p.le,Real.pi_pos.le,mul_comm]
  --> ⊢ boys 0 (1 / sv a.2 * (1 / s) / ((sv a.2 + s) / (sv a.2 * s)) * ‖Xp a.1 - x‖ ^ 2) = boys 0 (1 / (sv a.2 + s) * ‖Xp a.1 - x‖ ^ 2)
  · congr 1;/-> ⊢ 1 / sv a.2 * (1 / s) / ((sv a.2 + s) / (sv a.2 * s)) * ‖Xp a.1 - x‖ ^ 2 = 1 / (sv a.2 + s) * ‖Xp a.1 - x‖ ^ 2 -/ field_simp
lemma ons0 {f:Space→ℝ} (r:Rapid f) : 2*(∫ x,ph 0 0 x*f x)-DD 0≤CC f f := by
  let g x:=∑ a∈II,qq 0 a.1 a.2*cl a x
  have e (c:ℝ) (x) : ∫ y,c*g y/‖x-y‖=ph 0 0 x*c := by
    have this (y) : c*g y/‖x-y‖=(∑ a∈II,qq 0 a.1 a.2*(1/‖y-x‖*cl a y))*c := by
      simp only [g,mul_sum,sum_mul,sum_div,norm_sub_rev x];/-> ⊢ ∑ i ∈ II, c * (qq 0 i.1 i.2 * cl i y) / ‖y - x‖ = ∑ i ∈ II, qq 0 i.1 i.2 * (1 / ‖y - x‖ * cl i y) * c -/ exact sum_congr rfl fun _ _=>by ring
    simp only [this,integral_mul_const]
    --> ⊢ (∫ (a : Space), ∑ a_1 ∈ II, qq 0 a_1.1 a_1.2 * (1 / ‖a - x‖ * cl a_1 a)) * c = ph 0 0 x * c
    rw [integral_finsetSum _ (by intros;/-> i✝ : ℕ × ℕ;  a✝ : i✝ ∈ II  ⊢ Integrable (fun a => qq 0 i✝.1 i✝.2 * (1 / ‖a - x‖ * cl i✝ a)) volume -/ fun_prop)]
    --> ⊢ (∑ i ∈ II, ∫ (a : Space), qq 0 i.1 i.2 * (1 / ‖a - x‖ * cl i a)) * c = ph 0 0 x * c
    simp only [integral_const_mul,cl1,ph,zero_add]
  have t:=coulomb_tangent_le r (g:=g) (by unfold g;/-> ⊢ Rapid fun x => ∑ a ∈ II, qq 0 a.1 a.2 * cl a x -/ fun_prop)
  --> t : (2 * ∫ (x : Space) (y : Space), f x * g y / ‖x - y‖) - ∫ (x : Space) (y : Space), g x * g y / ‖x - y‖ ≤ ∫ (x : Space) (y : Space), f x * f y / ‖x - y‖
  simp only [e] at t
  --> t : (2 * ∫ (x : Space), ph 0 0 x * f x) - ∫ (x : Space), ph 0 0 x * g x ≤ …
  have d:∫ x,ph 0 0 x*g x=DD 0 := by
    simp only [ph,g,zero_add]
    --> ⊢ ∫ (x : Space), (∑ x_1 ∈ II, qq 0 x_1.1 x_1.2 * softCoulomb (1 / √(sv x_1.2)) ‖x - Xp x_1.1‖) * ∑ a ∈ II, qq 0 a.1 a.2 * cl a x = DD 0
    rw [integral_sum_mul_sum _ _ _ _ (by intros;fun_prop),DDe,sum_comm]
    --> ⊢ ∑ y ∈ II, ∑ x ∈ II, (qq 0 x.1 x.2 * ∫ (x_1 : Space), softCoulomb (1 / √(sv x.2)) ‖x_1 - Xp x.1‖ * cl y x_1) * qq 0 y.1 y.2 = ∑ a ∈ II, ∑ b ∈ II, qq 0 a.1 a.2 * softCoulomb (1 / √(sv a.2 + sv b.2)) ‖Xp a.1 - Xp b.1‖ * qq 0 b.1 b.2
    exact sum_congr rfl fun a _=>sum_congr rfl fun b _=>by rw [cl2 _ _ (svp _)];/-> a : ℕ × ℕ;  x✝¹ : a ∈ II;  b : ℕ × ℕ;  x✝ : b ∈ II  ⊢ qq 0 b.1 b.2 * … * qq 0 a.1 a.2 = qq 0 a.1 a.2 * softCoulomb (1 / √(sv a.2 + sv b.2)) ‖Xp a.1 - Xp b.1‖ * qq 0 b.1 b.2 -/ ring
  rwa [d] at t
end
end

-- Module Box
def Box.Facts : Prop :=
  (∀ «a» : ℕ, «a» < (22 : ℕ) → (((((Nat.cast (Numerics.«Zn» «a») : ℝ)) * (Numerics.«rr» (1 : ℕ))) ≤ (0.000000125 : ℝ)) ∧ (∀ «k» : ℕ, «k» < (3 : ℕ) → ((|(Numerics.«XX» «a» «k»)|) ≤ (10 : ℝ))))) ∧
  (((Numerics.«rr» Numerics.«NN») ≤ (400 : ℝ)) ∧ (∀ «j» : ℕ, «j» < (8 : ℕ) → ((1 … (the rest restates the numerics in Lean)
section
open MeasureTheory QM Numerics Finset
noncomputable section
def LL (x:Space) (c a:ℕ) := Lo a c (ix ‖x-Xp a‖)
def Good (x:Space) (b:ℕ→ℝ) := ∃ k<32,∃ t F:ℝ,0<t∧t≤0.999978+∑ a∈range 22,LL x 32 a∧F≤∑ a∈range 22,LL x k a-se k-mu∧2*‖∑ a∈range 22,b a•(x-Xp a)‖^2≤t*F
lemma rng (a c) {i m j} (u:i≤ m) (v:m≤j) : Ri a c i-Dn a c j≤Lo a c m := by
  have e (i) : Dn a c (i+1)=Dn a c i+max (Lo a c i-Lo a c (i+1)) 0 := by rw [Dn];/-> ⊢ (if i + 1 = 0 then 0 else Dn a c (i + 1 - 1) + max (Lo a c (i + 1 - 1) - Lo a c (i + 1)) 0) = … -/ simp
  have p:Monotone (Dn a c):=monotone_nat_of_le_succ fun i=>by simp [e]
  have q:Monotone (Ri a c):=monotone_nat_of_le_succ fun i=>by simp only [Ri,e];/-> u : i✝ ≤ m  ⊢ Lo a c i + Dn a c i ≤ Lo a c (i + 1) + (Dn a c i + max (Lo a c i - Lo a c (i + 1)) 0) -/ linarith [le_max_left (Lo a c i-Lo a c (i+1)) 0]
  linarith [p v,q u,show Ri a c m=Lo a c m+Dn a c m from rfl]
lemma mnl {c a b x:ℝ} (u:a≤x) (v:x≤b) : mn c a b≤c*x := by
  rcases le_total 0 c with k|k
  exacts [min_le_of_left_le (by nlinarith),min_le_of_right_le (by nlinarith)]
lemma ite1 {p:Prop} [Decidable p] (h:(if p then 1 else 0)=1) : p := by simpa using h
lemma ite0 {p:Prop} [Decidable p] (h:(if p then 0 else 1)=0) : p := by simpa using h
variable (h:Rad.Facts) {p:Space} {b:ℕ→ℝ} (hb:∀ a,LL p 33 a≤b a∧LL p 34 a≤ -b a)
include h hb
lemma leafG {x y z e u v w s} (l:leaf x y z e u v w s=1) (E:‖p-!₂[x,y,z]‖≤e) : Good p b := by
  unfold leaf at l
  extract_lets k H I J C m n c d F t B at l
  --> k : ℕ;  H I J : ℕ → ℕ;  C : ℕ → ℕ → ℝ;  m n c d : ℕ → ℝ;  F t B : ℝ
  --> l : (if 0 < t ∧ 2 * B ^ 2 ≤ t * F ∧ (∑ a ∈ range 22, if I a ≤ NN ∧ (I a = 0 ∨ rr (I a) + e ≤ d a) ∧ (NN ≤ J a ∨ d a + e < rr (J a + 1)) then 0 else 1) = 0 then 1 else 0) = 1
  obtain ⟨t0,l1,l2⟩:=ite1 l
  --> t0 : 0 < t;  l1 : 2 * B ^ 2 ≤ t * F
  --> l2 : (∑ a ∈ range 22, if I a ≤ NN ∧ (I a = 0 ∨ rr (I a) + e ≤ d a) ∧ (NN ≤ J a ∨ d a + e < rr (J a + 1)) then 0 else 1) = 0
  clear l
  set q:Space:=!₂[x,y,z]
  have de (a) : d a=‖q-Xp a‖ := by
    rw [←Real.sqrt_sq (norm_nonneg _),nsq];/-> ⊢ d a = √((q - Xp a).ofLp 0 ^ 2 + (q - Xp a).ofLp 1 ^ 2 + (q - Xp a).ofLp 2 ^ 2) -/ simp [d,C,q,sum_range_succ,sq]
  have D (a) : |‖p-Xp a‖-d a|≤e := by rw [de];/-> ⊢ |‖p - Xp a‖ - ‖q - Xp a‖| ≤ e -/ exact (abs_norm_sub_norm_le _ _).trans (by simpa using E)
  have R (c) (a) (A:a∈range 22) : Ri a c (I a)-Dn a c (J a)≤LL p c a := by
    obtain ⟨i,j,k⟩:=ite0 (sum_eq_zero_iff.1 l2 a A)
    --> i : I a ≤ NN;  j : I a = 0 ∨ rr (I a) + e ≤ d a;  k : NN ≤ J a ∨ d a + e < rr (J a + 1)
    have D:=abs_le.1 (D a)
    --> D : -e ≤ ‖p - Xp a‖ - d a ∧ ‖p - Xp a‖ - d a ≤ e
    apply rng
    --> ⊢ I a ≤ ix ‖p - Xp a‖
    · rcases j with j|j;omega;/-> j : rr (I a) + e ≤ d a -/ exact ixg i (by linarith)
    --> ⊢ ix ‖p - Xp a‖ ≤ J a
    · rcases k with k|k;exact (ixN _).trans k;/-> k : d a + e < rr (J a + 1) -/ exact ixs h (norm_nonneg _) (by linarith)
  refine ⟨k,Nat.mod_lt _ (by omega),t,F,t0,add_le_add le_rfl (sum_le_sum (R 32)),sub_le_sub_right (sub_le_sub_right (sum_le_sum (R k)) _) _,le_trans ?_ l1⟩
  --> ⊢ 2 * ‖∑ a ∈ range 22, b a • (p - Xp a)‖ ^ 2 ≤ 2 * B ^ 2
  gcongr
  --> ⊢ ‖∑ a ∈ range 22, b a • (p - Xp a)‖ ≤ B
  refine (norm_le_insert' _ (∑ a∈range 22,c a•(q-Xp a))).trans (add_le_add (Real.le_sqrt_of_sq_le ?_) ?_)
  --> ⊢ ‖∑ a ∈ range 22, c a • (q - Xp a)‖ ^ 2 ≤ ∑ j ∈ range 3, (∑ a ∈ range 22, c a * C a j) ^ 2 + 1e-12
  · rw [nsq,sum_range (n:=3),Fin.sum_univ_three]
    --> ⊢ (∑ a ∈ range 22, c a • (q - Xp a)).ofLp 0 ^ 2 + (∑ a ∈ range 22, c a • (q - Xp a)).ofLp 1 ^ 2 + (∑ a ∈ range 22, c a • (q - Xp a)).ofLp 2 ^ 2 ≤ (∑ a ∈ range 22, c a * C a ↑0) ^ 2 + (∑ a ∈ range 22, c a * C a ↑1) ^ 2 + (∑ a ∈ range 22, c a * C a ↑2) ^ 2 + 1e-12
    simp only [WithLp.ofLp_sum,Finset.sum_apply,PiLp.smul_apply,PiLp.sub_apply,Xp_ap]
    --> ⊢ (∑ c_1 ∈ range 22, c c_1 • (q.ofLp 0 - XX c_1 ↑0)) ^ 2 + (∑ c_1 ∈ range 22, c c_1 • (q.ofLp 1 - XX c_1 ↑1)) ^ 2 + (∑ c_1 ∈ range 22, c c_1 • (q.ofLp 2 - XX c_1 ↑2)) ^ 2 ≤ …
    simp [C,q]
    --> ⊢ 0 ≤ 1e-12
    try norm_num
  --> ⊢ ‖∑ a ∈ range 22, b a • (p - Xp a) - ∑ a ∈ range 22, c a • (q - Xp a)‖ ≤ ∑ a ∈ range 22, ((n a - c a) * (d a + e) + |c a| * e)
  rw [←sum_sub_distrib]
  --> ⊢ ‖∑ x ∈ range 22, (b x • (p - Xp x) - c x • (q - Xp x))‖ ≤ …
  refine norm_sum_le_of_le _ fun a A=>?_
  --> a : ℕ;  A : a ∈ range 22
  --> ⊢ ‖b a • (p - Xp a) - c a • (q - Xp a)‖ ≤ (n a - c a) * (d a + e) + |c a| * e
  rw [show b a•(p-Xp a)-c a•(q-Xp a)=(b a-c a)•(p-Xp a)+c a•(p-q) by module]
  --> ⊢ ‖(b a - c a) • (p - Xp a) + c a • (p - q)‖ ≤ (n a - c a) * (d a + e) + |c a| * e
  have k:|b a-c a|≤n a-c a := by
    have:=R 33 a A;have:=R 34 a A;have:=hb a
    --> this✝¹ : Ri a 33 (I a) - Dn a 33 (J a) ≤ LL p 33 a;  this✝ : Ri a 34 (I a) - Dn a 34 (J a) ≤ LL p 34 a
    --> this : LL p 33 a ≤ b a ∧ LL p 34 a ≤ -b a
    simp only [c,m,n,abs_le];/-> ⊢ -(Dn a 34 (J a) - Ri a 34 (I a) - (Ri a 33 (I a) - Dn a 33 (J a) + (Dn a 34 (J a) - Ri a 34 (I a))) / 2) ≤ b a - (Ri a 33 (I a) - Dn a 33 (J a) + (Dn a 34 (J a) - Ri a 34 (I a))) / 2 ∧ b a - (Ri a 33 (I a) - Dn a 33 (J a) + (Dn a 34 (J a) - Ri a 34 (I a))) / 2 ≤ Dn a 34 (J a) - Ri a 34 (I a) - (Ri a 33 (I a) - Dn a 33 (J a) + (Dn a 34 (J a) - Ri a 34 (I a))) / 2 -/ constructor <;> linarith
  apply norm_add_le_of_le <;> rw [norm_smul]
  --> ⊢ ‖b a - c a‖ * ‖p - Xp a‖ ≤ (n a - c a) * (d a + e)
  · exact mul_le_mul k (by linarith [(abs_le.1 (D a)).2]) (norm_nonneg _) ((abs_nonneg _).trans k)
  --> ⊢ ‖c a‖ * ‖p - q‖ ≤ |c a| * e
  · exact mul_le_mul_of_nonneg_left E (abs_nonneg _)
lemma treeG (f) : ∀ {x y z d u v w s},tree f x y z d u v w s=0→(x≤p 0∧p 0≤x+d)→(y≤p 1∧p 1≤y+d)→(z≤p 2∧p 2≤z+d)→Good p b := by
  induction f with
  --> ⊢ ∀ {x y z d : ℝ} {u v w s : ℕ}, tree 0 x y z d u v w s = 0 → …
  | zero => intro x y z d u v w s t;rw [tree] at t;/-> x y z d : ℝ;  u v w s : ℕ;  t : (if 0 = 0 then 1 else if leaf (x + d / 2) (y + d / 2) (z + d / 2) (0.8661 * d) (u + s / 2) (v + s / 2) (w + s / 2) (s * 8661 / 10000 + 3) = 1 then 0 else ∑ i ∈ range 2, ∑ j ∈ range 2, ∑ k ∈ range 2, tree (0 - 1) (x + ↑i * (d / 2)) (y + ↑j * (d / 2)) (z + ↑k * (d / 2)) (d / 2) (u + i * (s / 2)) (v + j * (s / 2)) (w + k * (s / 2)) (s / 2)) = 0 -/ simp at t
  | succ f ih =>
    --> ih : ∀ {x y z d : ℝ} {u v w s : ℕ}, tree f x y z d u v w s = 0 → x ≤ p.ofLp 0 ∧ p.ofLp 0 ≤ x + d → y ≤ p.ofLp 1 ∧ p.ofLp 1 ≤ y + d → z ≤ p.ofLp 2 ∧ p.ofLp 2 ≤ z + d → Good p b
    --> ⊢ ∀ {x y z d : ℝ} {u v w s : ℕ}, tree (f + 1) x y z d u v w s = 0 → …
    intro x y z d u v w s t X Y Z
    --> x y z d : ℝ;  u v w s : ℕ;  t : tree (f + 1) x y z d u v w s = 0;  X : x ≤ p.ofLp 0 ∧ p.ofLp 0 ≤ x + d
    --> Y : y ≤ p.ofLp 1 ∧ p.ofLp 1 ≤ y + d;  Z : z ≤ p.ofLp 2 ∧ p.ofLp 2 ≤ z + d
    rw [tree] at t
    --> t : (if f + 1 = 0 then 1 else if leaf (x + d / 2) (y + d / 2) (z + d / 2) (0.8661 * d) (u + s / 2) (v + s / 2) (w + s / 2) (s * 8661 / 10000 + 3) = 1 then 0 else ∑ i ∈ range 2, ∑ j ∈ range 2, ∑ k ∈ range 2, tree (f + 1 - 1) (x + ↑i * (d / 2)) (y + ↑j * (d / 2)) (z + ↑k * (d / 2)) (d / 2) (u + i * (s / 2)) (v + j * (s / 2)) (w + k * (s / 2)) (s / 2)) = 0
    split at t
    --> h✝ : f + 1 = 0;  t : 1 = 0
    · omega
    --> h✝ : ¬f + 1 = 0;  t : (if … then 0 else …) = 0
    split at t
    --> h✝ : leaf (x + d / 2) (y + d / 2) (z + d / 2) (0.8661 * d) (u + s / 2) (v + s / 2) (w + s / 2) (s * 8661 / 10000 + 3) = 1
    --> t : 0 = 0
    · rename_i l
      --> l : leaf (x + d / 2) (y + d / 2) (z + d / 2) (0.8661 * d) (u + s / 2) (v + s / 2) (w + s / 2) (s * 8661 / 10000 + 3) = 1
      refine leafG h hb l (le_of_sq_le_sq ?_ (by linarith))
      --> ⊢ ‖p - !₂[x + d / 2, y + d / 2, z + d / 2]‖ ^ 2 ≤ (0.8661 * d) ^ 2
      have k {x p:ℝ} (a:x≤p∧p≤x+d) : (p-(x+d/2))^2≤d^2/4 := by nlinarith only [a.1,a.2]
      rw [nsq];simp
      --> ⊢ (p.ofLp 0 - (x + d / 2)) ^ 2 + (p.ofLp 1 - (y + d / 2)) ^ 2 + (p.ofLp 2 - (z + d / 2)) ^ 2 ≤ (0.8661 * d) ^ 2
      nlinarith only [k X,k Y,k Z,sq_nonneg d]
    --> h✝ : ¬leaf (x + d / 2) (y + d / 2) (z + d / 2) (0.8661 * d) (u + s / 2) (v + s / 2) (w + s / 2) (s * 8661 / 10000 + 3) = 1
    --> t : ∑ i ∈ range 2, ∑ j ∈ range 2, ∑ k ∈ range 2, tree (f + 1 - 1) (x + ↑i * (d / 2)) (y + ↑j * (d / 2)) (z + ↑k * (d / 2)) (d / 2) (u + i * (s / 2)) (v + j * (s / 2)) (w + k * (s / 2)) (s / 2) = 0
    have k {x p:ℝ} (a:x≤p∧p≤x+d) : ∃ i:ℕ,i<2∧x+i*(d/2)≤p∧p≤x+i*(d/2)+d/2 := by
      rcases le_total p (x+d/2) with c|c
      --> c : p ≤ x + d / 2
      · exact ⟨0,by simp [a,c]⟩
      --> c : x + d / 2 ≤ p
      · refine ⟨1,by omega,?_,?_⟩ <;> push_cast <;> linarith
    obtain ⟨i,I,X⟩:=k X
    --> i : ℕ;  I : i < 2;  X : x + ↑i * (d / 2) ≤ p.ofLp 0 ∧ p.ofLp 0 ≤ x + ↑i * (d / 2) + d / 2
    obtain ⟨j,J,Y⟩:=k Y
    --> j : ℕ;  J : j < 2;  Y : y + ↑j * (d / 2) ≤ p.ofLp 1 ∧ p.ofLp 1 ≤ y + ↑j * (d / 2) + d / 2
    obtain ⟨k,K,Z⟩:=k Z
    --> k : ℕ;  K : k < 2;  Z : z + ↑k * (d / 2) ≤ p.ofLp 2 ∧ p.ofLp 2 ≤ z + ↑k * (d / 2) + d / 2
    simp only [sum_eq_zero_iff,mem_range,mem_univ,true_implies,Fin.forall_iff] at t
    --> t : ∀ i < 2, ∀ i_1 < 2, ∀ i_2 < 2, tree (f + 1 - 1) (x + ↑i * (d / 2)) (y + ↑i_1 * (d / 2)) (z + ↑i_2 * (d / 2)) (d / 2) (u + i * (s / 2)) (v + i_1 * (s / 2)) (w + i_2 * (s / 2)) (s / 2) = 0
    exact ih (t i I j J k K) X Y Z
lemma allG (B:Box.Facts) (z:∀ a,rr NN≤‖p-Xp a‖→b a=0) : Good p b := by
  have fl (n:ℕ) (x:ℝ) (a:0≤x) (b:x<n) : ∃ i<n,(i:ℝ)≤x∧x< i+1 := ⟨⌊x⌋₊,(Nat.floor_lt a).2 b,Nat.floor_le a,Nat.lt_floor_add_one x⟩
  by_cases c:∀ k,-8≤p k∧p k<8
  --> c : ∀ (k : Fin 3), -8 ≤ p.ofLp k ∧ p.ofLp k < 8
  · choose i I U using fun k=>fl 16 (p k+8) (by linarith [c k]) (by push_cast;/-> k : Fin 3  ⊢ p.ofLp k + 8 < 16 -/ linarith [c k])
    --> i : Fin 3 → ℕ;  I : ∀ (k : Fin 3), i k < 16
    --> U : ∀ (k : Fin 3), ↑(i k) ≤ p.ofLp k + 8 ∧ p.ofLp k + 8 < ↑(i k) + 1
    have:=I 0;have:=I 1;have:=I 2
    --> this✝¹ : i 0 < 16;  this✝ : i 1 < 16;  this : i 2 < 16
    obtain ⟨n,N,a,b,c⟩:∃ n<4096,n%16=i 0∧n/16%16=i 1∧n/256=i 2:=⟨i 0+16*i 1+256*i 2,by omega⟩
    --> ⊢ Good p b✝
    have t:=B.2.2.2.1 n N
    --> t : tree 12 (↑(n % 16) - 8) (↑(n / 16 % 16) - 8) (↑(n / 256) - 8) 1 ((504 + n % 16) * 8192) ((504 + n / 16 % 16) * 8192) ((504 + n / 256) * 8192) 8192 = 0
    rw [a,b,c] at t
    --> t : tree 12 (↑(i 0) - 8) (↑(i 1) - 8) (↑(i 2) - 8) 1 ((504 + i 0) * 8192) ((504 + i 1) * 8192) ((504 + i 2) * 8192) 8192 = 0
    apply treeG h hb _ t <;> constructor <;> linarith [U 0,U 1,U 2]
  --> c : ¬∀ (k : Fin 3), -8 ≤ p.ofLp k ∧ p.ofLp k < 8
  by_cases d:∀ k,|p k|<416
  --> d : ∀ (k : Fin 3), |p.ofLp k| < 416
  · simp only [abs_lt] at d
    --> d : ∀ (k : Fin 3), -416 < p.ofLp k ∧ p.ofLp k < 416
    choose i I U using fun k=>fl 104 (p k/8+52) (by linarith [d k]) (by push_cast;/-> k : Fin 3  ⊢ p.ofLp k / 8 + 52 < 104 -/ linarith [d k])
    --> i : Fin 3 → ℕ;  I : ∀ (k : Fin 3), i k < 104
    --> U : ∀ (k : Fin 3), ↑(i k) ≤ p.ofLp k / 8 + 52 ∧ p.ofLp k / 8 + 52 < ↑(i k) + 1
    rcases B.2.2.2.2.1 _ (I 0) _ (I 1) _ (I 2) with t|t
    --> t : 51 ≤ i 0 ∧ i 0 ≤ 52 ∧ 51 ≤ i 1 ∧ i 1 ≤ 52 ∧ 51 ≤ i 2 ∧ i 2 ≤ 52
    · refine (c fun k=>?_).elim
      --> k : Fin 3  ⊢ -8 ≤ p.ofLp k ∧ p.ofLp k < 8
      have:51≤ i k∧i k≤52 := by fin_cases k <;> simp [t]
      have:(51:ℝ)≤ i k∧(i k:ℝ)≤52 := by exact_mod_cast this
      constructor <;> linarith [U k]
    --> t : tree 12 (-416 + ↑(i 0) * 8) (-416 + ↑(i 1) * 8) (-416 + ↑(i 2) * 8) 8 ((12 + i 0) * 65536) ((12 + i 1) * 65536) ((12 + i 2) * 65536) 65536 = 0
    apply treeG h hb _ t <;> constructor <;> linarith [U 0,U 1,U 2]
  --> d : ¬∀ (k : Fin 3), |p.ofLp k| < 416
  push Not at d
  --> d : ∃ k, 416 ≤ |p.ofLp k|
  obtain ⟨k,d⟩:=d
  --> k : Fin 3;  d : 416 ≤ |p.ofLp k|
  have f (a) (A:a∈range 22) : rr NN≤‖p-Xp a‖ := by
    have u:=PiLp.norm_apply_le (p-Xp a) k
    --> u : ‖(p - Xp a).ofLp k‖ ≤ ‖p - Xp a‖
    simp at u
    --> u : |p.ofLp k - XX a ↑k| ≤ ‖p - Xp a‖
    linarith [(B.1 a (mem_range.1 A)).2 k k.2,B.2.1.1,abs_sub_abs_le_abs_sub (p k) (XX a k)]
  have e (c) : ∑ a∈range 22,LL p c a=∑ a∈range 22,Lo a c NN := sum_congr rfl fun a A=>by rw [LL,le_antisymm (ixN _) (ixg le_rfl (f a A))]
  refine ⟨31,by omega,0.5,0,by norm_num,?_,?_,?_⟩
  --> ⊢ 0.5 ≤ 0.999978 + ∑ a ∈ range 22, LL p 32 a
  · rw [e];/-> ⊢ 0.5 ≤ 0.999978 + ∑ a ∈ range 22, Lo a 32 NN -/ norm_num [Lo,cf,h.1.2.2]
  --> ⊢ 0 ≤ ∑ a ∈ range 22, LL p 31 a - se 31 - mu
  · rw [e];/-> ⊢ 0 ≤ ∑ a ∈ range 22, Lo a 31 NN - se 31 - mu -/ exact B.2.2.1
  --> ⊢ 2 * ‖∑ a ∈ range 22, b a • (p - Xp a)‖ ^ 2 ≤ 0.5 * 0
  · rw [sum_eq_zero fun a A=>by rw [z a (f a A),zero_smul]];/-> ⊢ 2 * ‖0‖ ^ 2 ≤ 0.5 * 0 -/ simp
end
end

-- Module Low
def Low.Facts : Prop :=
  ((-(204.7633 : ℝ)) ≤ ((((Numerics.«Enn» + ((36 : ℝ) * Numerics.«mu»)) - ((2 : ℝ) * (∑ «a» ∈ Finset.range (22 : ℕ), ((Numerics.«hn» «a» (2 : ℕ)) + (Numerics.«hn» «a» (3 : ℕ)))))) - (Numerics.«DD» (0 : ℕ))) - (Numerics.«DD» (1 : ℕ)))) ∧
  True
section
open MeasureTheory QM Numerics Finset
noncomputable section
lemma cubD (x:ℝ) : HasDerivAt (fun x:ℝ=>max x 0^3) (3*max x 0^2) x := …  -- left out, as it's proved elsewhere
def fx (f:Space→ℝ) (a j:ℕ) (x:Space) := (9*tt j ‖x-Xp a‖^3-6*tt j ‖x-Xp a‖^2)*f x^2+tt j ‖x-Xp a‖^3*(2*f x*∑ k,(x k-Xp a k)*pd (unit k) f x)
lemma fxI {f:Space→ℝ} (t:Test f) (a j) : Integrable (fx f a j)∧∫ x,fx f a j x=0 := by
  have C:ContDiff ℝ 1 fun x:ℝ=>max x 0^3 := contDiff_one_iff_deriv.2 ⟨fun x=>(cubD x).differentiableAt,by rw [funext fun x=>(cubD x).deriv];/-> ⊢ Continuous fun x => 3 * max x 0 ^ 2 -/ fun_prop⟩
  have N:ContDiff ℝ 1 fun x:Space=>‖x-Xp a‖^2 := (contDiff_id.sub contDiff_const).norm_sq ℝ
  have T:ContDiff ℝ 1 fun x:Space=>tt j ‖x-Xp a‖^3 := C.comp (contDiff_const.sub (contDiff_const.mul N))
  let g (k:Fin 3) (x:Space):=tt j ‖x-Xp a‖^3*(x k-Xp a k)
  have G (k) : ContDiff ℝ 1 (g k) := T.mul (by fun_prop)
  have s:Test fun x=>f x*f x := by fun_prop
  have i1 (k) : Integrable fun x=>g k x*pd (unit k) (fun x=>f x*f x) x := Test.integrable_mul (by fun_prop) (G k).continuous
  have i2 (k) : Integrable fun x=>pd (unit k) (g k) x*(f x*f x) := s.integrable_mul (((G k).continuous_fderiv (by simp)).clm_apply continuous_const)
  have e:fx f a j=fun x=>∑ k,(g k x*pd (unit k) (fun x=>f x*f x) x+pd (unit k) (g k) x*(f x*f x)) := by
    ext x
    --> x : Space
    --> ⊢ fx f a j x = ∑ k, (g k x * pd (unit k) (fun x => f x * f x) x + pd (unit k) (g k) x * (f x * f x))
    have df:=t.1.differentiable (by simp) x
    --> df : DifferentiableAt ℝ f x
    have dn:=N.differentiable (by simp) x
    --> dn : DifferentiableAt ℝ (fun x => ‖x - Xp a‖ ^ 2) x
    have d (k) : pd (unit k) (g k) x=tt j ‖x-Xp a‖^3-6*tt j ‖x-Xp a‖^2*ba j^2*(x k-Xp a k)^2 := by
      unfold g
      --> ⊢ pd (unit k) (fun x => tt j ‖x - Xp a‖ ^ 3 * (x.ofLp k - (Xp a).ofLp k)) x = …
      rw [pd_mul (T.differentiable (by simp) x) (by fun_prop)]
      --> ⊢ pd (unit k) (fun x => tt j ‖x - Xp a‖ ^ 3) x * (x.ofLp k - (Xp a).ofLp k) + tt j ‖x - Xp a‖ ^ 3 * pd (unit k) (fun x => x.ofLp k - (Xp a).ofLp k) x = …
      unfold tt
      --> ⊢ pd (unit k) (fun x => max (1 - ba j ^ 2 * ‖x - Xp a‖ ^ 2) 0 ^ 3) x * (x.ofLp k - (Xp a).ofLp k) + max (1 - ba j ^ 2 * ‖x - Xp a‖ ^ 2) 0 ^ 3 * … = max (1 - ba j ^ 2 * ‖x - Xp a‖ ^ 2) 0 ^ 3 - 6 * max (1 - ba j ^ 2 * ‖x - Xp a‖ ^ 2) 0 ^ 2 * ba j ^ 2 * (x.ofLp k - (Xp a).ofLp k) ^ 2
      rw [pd_comp (p:=fun x:ℝ=>max x 0^3) (cubD _) ((dn.const_mul _).const_sub 1),pd_sub (by fun_prop) (dn.const_mul _),pd_const_mul,pd_norm_sq,pd_sub (by fun_prop) (by fun_prop),pd_coord]
      --> ⊢ 3 * … * (pd (unit k) (fun y => 1) x - ba j ^ 2 * (2 * (x.ofLp k - (Xp a).ofLp k))) * (x.ofLp k - (Xp a).ofLp k) + max (1 - ba j ^ 2 * ‖x - Xp a‖ ^ 2) 0 ^ 3 * ((if k = k then 1 else 0) - pd (unit k) (fun x => (Xp a).ofLp k) x) = max (1 - ba j ^ 2 * ‖x - Xp a‖ ^ 2) 0 ^ 3 - 6 * max (1 - ba j ^ 2 * ‖x - Xp a‖ ^ 2) 0 ^ 2 * ba j ^ 2 * (x.ofLp k - (Xp a).ofLp k) ^ 2
      simp only [pd_const,if_true];/-> ⊢ … * (0 - …) * (x.ofLp k - (Xp a).ofLp k) + … * (1 - 0) = … -/ ring
    have q:tt j ‖x-Xp a‖^3=tt j ‖x-Xp a‖^2*(1-ba j^2*‖x-Xp a‖^2) := by
      rw [tt,max_def];/-> ⊢ (if 1 - ba j ^ 2 * ‖x - Xp a‖ ^ 2 ≤ 0 then 0 else 1 - ba j ^ 2 * ‖x - Xp a‖ ^ 2) ^ 3 = (if 1 - ba j ^ 2 * ‖x - Xp a‖ ^ 2 ≤ 0 then 0 else 1 - ba j ^ 2 * ‖x - Xp a‖ ^ 2) ^ 2 * (1 - ba j ^ 2 * ‖x - Xp a‖ ^ 2) -/ split_ifs <;> ring
    simp only [nsq,PiLp.sub_apply] at q
    --> q : tt j ‖x - Xp a‖ ^ 3 = tt j ‖x - Xp a‖ ^ 2 * (1 - ba j ^ 2 * ((x.ofLp 0 - (Xp a).ofLp 0) ^ 2 + (x.ofLp 1 - (Xp a).ofLp 1) ^ 2 + (x.ofLp 2 - (Xp a).ofLp 2) ^ 2))
    simp only [d,pd_mul df df]
    --> ⊢ fx f a j x = ∑ x_1, (g x_1 x * (pd (unit x_1) f x * f x + f x * pd (unit x_1) f x) + (tt j ‖x - Xp a‖ ^ 3 - 6 * tt j ‖x - Xp a‖ ^ 2 * ba j ^ 2 * (x.ofLp x_1 - (Xp a).ofLp x_1) ^ 2) * (f x * f x))
    simp only [fx,g,Fin.sum_univ_three]
    linear_combination 6*f x^2*q
  rw [e]
  --> ⊢ Integrable (fun x => ∑ k, (g k x * pd (unit k) (fun x => f x * f x) x + pd (unit k) (g k) x * (f x * f x))) volume ∧ ∫ (x : Space), (fun x => ∑ k, (g k x * pd (unit k) (fun x => f x * f x) x + pd (unit k) (g k) x * (f x * f x))) x = 0
  refine ⟨integrable_finsetSum _ fun k _=>(i1 k).add (i2 k),?_⟩
  --> ⊢ ∫ (x : Space), (fun x => ∑ k, (g k x * pd (unit k) (fun x => f x * f x) x + pd (unit k) (g k) x * (f x * f x))) x = 0
  refine (integral_finsetSum _ fun k _=>(i1 k).add (i2 k)).trans (sum_eq_zero fun k _=>?_)
  --> k : Fin 3;  x✝ : k ∈ univ
  --> ⊢ ∫ (a : Space), ((fun x => …) + fun x => pd (unit k) (g k) x * (f x * f x)) a = 0
  rw [integral_add' (i1 k) (i2 k),s.by_parts (G k)];/-> ⊢ (-∫ (x : Space), pd (unit k) (g k) x * (f x * f x)) + ∫ (a : Space), pd (unit k) (g k) a * (f a * f a) = 0 -/ simp
def bs (e:ℕ) (x:Space) (a:ℕ) := ∑ j∈range 8,bb a j*tt j ‖x-Xp a‖^e
lemma sfa (s:ℝ) {a b:ℝ} (p:0≤a) (q:a≤b) : softCoulomb (1/√s) b≤ softCoulomb (1/√s) a := by
  refine mul_le_mul_of_nonneg_left (intervalIntegral.integral_mono_on (by positivity) (Continuous.intervalIntegrable (by fun_prop) _ _) (Continuous.intervalIntegrable (by fun_prop) _ _) fun t _=>?_) (by positivity)
  --> t : ℝ;  x✝ : t ∈ Set.Icc 0 (1 / √s)  ⊢ Real.exp (-t ^ 2 * b ^ 2) ≤ Real.exp (-t ^ 2 * a ^ 2)
  simp only [neg_mul];/-> ⊢ Real.exp (-(t ^ 2 * b ^ 2)) ≤ Real.exp (-(t ^ 2 * a ^ 2)) -/ gcongr
variable (h:Rad.Facts)
include h
lemma blL (a c e x) : bl a c e (ix ‖x-Xp a‖)≤c*bs e x a := by
  simp only [bl,bs,mul_sum,←mul_assoc]
  --> ⊢ ∑ j ∈ range 8, mn (c * bb a j) (TT j (ix ‖x - Xp a‖ + 1) ^ e) (TT j (ix ‖x - Xp a‖) ^ e) ≤ ∑ x_1 ∈ range 8, c * bb a x_1 * tt x_1 ‖x - Xp a‖ ^ e
  refine sum_le_sum fun j _=>mnl ?_ ?_
  --> j : ℕ;  x✝ : j ∈ range 8  ⊢ TT j (ix ‖x - Xp a‖ + 1) ^ e ≤ tt j ‖x - Xp a‖ ^ e
  · unfold TT tt;split_ifs with k
    --> k : ix ‖x - Xp a‖ + 1 ≤ NN
    --> ⊢ max (1 - ba j ^ 2 * rr (ix ‖x - Xp a‖ + 1) ^ 2) 0 ^ e ≤ max (1 - ba j ^ 2 * ‖x - Xp a‖ ^ 2) 0 ^ e
    · have:=(ixu k).le;/-> this : ‖x - Xp a‖ ≤ rr (ix ‖x - Xp a‖ + 1) -/ gcongr
    --> k : ¬ix ‖x - Xp a‖ + 1 ≤ NN  ⊢ 0 ^ e ≤ max (1 - ba j ^ 2 * ‖x - Xp a‖ ^ 2) 0 ^ e
    · gcongr;/-> ⊢ 0 ≤ max (1 - ba j ^ 2 * ‖x - Xp a‖ ^ 2) 0 -/ simp
  --> j : ℕ;  x✝ : j ∈ range 8  ⊢ tt j ‖x - Xp a‖ ^ e ≤ TT j (ix ‖x - Xp a‖) ^ e
  · have:=ixl h (norm_nonneg (x-Xp a));have:=rno h (ixN ‖x-Xp a‖)
    --> this✝ : rr (ix ‖x - Xp a‖) ≤ ‖x - Xp a‖;  this : 0 ≤ rr (ix ‖x - Xp a‖)
    simp only [TT,ixN,if_true,tt];/-> ⊢ max (1 - ba j ^ 2 * ‖x - Xp a‖ ^ 2) 0 ^ e ≤ max (1 - ba j ^ 2 * rr (ix ‖x - Xp a‖) ^ 2) 0 ^ e -/ gcongr
lemma plL (t k x) : ∑ a∈range 22,pl t a k (ix ‖x-Xp a‖)≤ph t (ww k) x := by
  simp only [ph,II,sum_product,pl]
  --> ⊢ ∑ a ∈ range 22, ∑ j ∈ range 10, mn (qq t a j) (Numerics.ST k j (ix ‖x - Xp a‖ + 1)) (Numerics.ST k j (ix ‖x - Xp a‖)) ≤ ∑ x_1 ∈ range 22, ∑ x_2 ∈ range 10, qq t x_1 x_2 * softCoulomb (1 / √(ww k + sv x_2)) ‖x - Xp x_1‖
  refine sum_le_sum fun a _=>sum_le_sum fun j _=>mnl ?_ ?_
  --> a : ℕ;  x✝¹ : a ∈ range 22;  j : ℕ;  x✝ : j ∈ range 10
  --> ⊢ Numerics.ST k j (ix ‖x - Xp a‖ + 1) ≤ softCoulomb (1 / √(ww k + sv j)) ‖x - Xp a‖
  · rw [Numerics.ST,sfe];split_ifs with k
    --> k : ix ‖x - Xp a‖ + 1 ≤ NN
    --> ⊢ softCoulomb (1 / √(ww k✝ + sv j)) (rr (ix ‖x - Xp a‖ + 1)) ≤ softCoulomb (1 / √(ww k✝ + sv j)) ‖x - Xp a‖
    exacts [sfa _ (norm_nonneg _) (ixu k).le,softCoulomb_nonneg (by positivity) _]
  --> a : ℕ;  x✝¹ : a ∈ range 22;  j : ℕ;  x✝ : j ∈ range 10
  --> ⊢ softCoulomb (1 / √(ww k + sv j)) ‖x - Xp a‖ ≤ Numerics.ST k j (ix ‖x - Xp a‖)
  · rw [Numerics.ST,sfe,if_pos (ixN _)];/-> ⊢ softCoulomb (1 / √(ww k + sv j)) ‖x - Xp a‖ ≤ softCoulomb (1 / √(ww k + sv j)) (rr (ix ‖x - Xp a‖)) -/ exact sfa _ (rno h (ixN _)) (ixl h (norm_nonneg _))
variable (B:Box.Facts) (g:Geo.Facts)
include B g
lemma ptw (f:Space→ℝ) (x) (n:∀ a,x≠Xp a) : mu*f x^2+∑ a∈range 22,((st a 0 x*(gradSq f x/2)+st a 1 x*f x^2)+0.000000125*(4*gradSq f x-1/‖x-Xp a‖^2*f x^2)-∑ j∈range 8,bb a j*fx f a j x)≤gradSq f x/2+VN x*f x^2+ph 0 0 x*f x^2+UU 32 x*f x^2 := by
  obtain ⟨k,K,t,F,t0,T,hF,Q⟩:=allG h (p:=x) (b:=bs 3 x) (fun a=>⟨by simpa [LL,Lo] using blL h a 1 3 x,by simpa [LL,Lo] using blL h a (-1) 3 x⟩) B (fun a l=>sum_eq_zero fun j J=>by
    --> a : ℕ;  l : rr NN ≤ ‖x - Xp a‖;  j : ℕ;  J : j ∈ range 8  ⊢ bb a j * tt j ‖x - Xp a‖ ^ 3 = 0
    have:=rno h le_rfl
    --> this : 0 ≤ rr NN
    have:1≤ba j^2*‖x-Xp a‖^2:=(B.2.1.2 j (mem_range.1 J)).trans (by gcongr)
    simp [tt,this])
  --> k : ℕ;  K : k < 32;  t F : ℝ;  t0 : 0 < t;  T : t ≤ 0.999978 + ∑ a ∈ range 22, LL x 32 a
  --> hF : F ≤ ∑ a ∈ range 22, LL x k a - se k - mu
  --> Q : 2 * ‖∑ a ∈ range 22, bs 3 x a • (x - Xp a)‖ ^ 2 ≤ t * F
  set v:=∑ a∈range 22,bs 3 x a•(x-Xp a) with hv
  have e:∑ a∈range 22,∑ j∈range 8,bb a j*fx f a j x=(∑ a∈range 22,(9*bs 3 x a-6*bs 2 x a))*f x^2+2*f x*∑ k,v k*pd (unit k) f x := by
    have this (k) : v k=∑ a∈range 22,bs 3 x a*(x k-Xp a k) := by simp [hv]
    simp only [Fin.sum_univ_three]
    --> ⊢ … = … + 2 * f x * (v.ofLp 0 * pd (unit 0) f x + v.ofLp 1 * pd (unit 1) f x + v.ofLp 2 * pd (unit 2) f x)
    simp only [this,bs,mul_sum,sum_mul,←sum_add_distrib,←sum_sub_distrib]
    --> ⊢ … = ∑ x_1 ∈ range 22, ∑ x_2 ∈ range 8, ((9 * (bb x_1 x_2 * tt x_2 ‖x - Xp x_1‖ ^ 3) - 6 * (bb x_1 x_2 * tt x_2 ‖x - Xp x_1‖ ^ 2)) * f x ^ 2 + 2 * f x * (bb x_1 x_2 * tt x_2 ‖x - Xp x_1‖ ^ 3 * (x.ofLp 0 - (Xp x_1).ofLp 0) * pd (unit 0) f x + bb x_1 x_2 * tt x_2 ‖x - Xp x_1‖ ^ 3 * (x.ofLp 1 - (Xp x_1).ofLp 1) * pd (unit 1) f x + bb x_1 x_2 * tt x_2 ‖x - Xp x_1‖ ^ 3 * (x.ofLp 2 - (Xp x_1).ofLp 2) * pd (unit 2) f x))
    exact sum_congr rfl fun a _=>sum_congr rfl fun j _=>by simp only [fx,Fin.sum_univ_three];/-> a : ℕ;  x✝¹ : a ∈ range 22;  j : ℕ;  x✝ : j ∈ range 8  ⊢ (long) -/ ring
  have V:VN x= -∑ a∈range 22,(Zn a:ℝ)*(1/‖x-Xp a‖) := by
    rw [sum_range_add _ 12 10,sum_eq_zero (s:=range 10) fun a A=>by simp [g.1 a (mem_range.1 A)],add_zero,VN]
  have L (a) (A:a∈range 22) : LL x k a≤0.000000125*(1/‖x-Xp a‖^2)-(Zn a:ℝ)*(1/‖x-Xp a‖)-st a 1 x+pl 0 a 0 (ix ‖x-Xp a‖)+pl 1 a (k+1) (ix ‖x-Xp a‖)+(9*bs 3 x a-6*bs 2 x a) := by
    have u:=blL h a 9 3 x
    --> u : bl a 9 3 (ix ‖x - Xp a‖) ≤ 9 * bs 3 x a
    have w:=blL h a (-6) 2 x
    --> w : bl a (-6) 2 (ix ‖x - Xp a‖) ≤ -6 * bs 2 x a
    have p:=norm_sub_pos_iff.2 (n a)
    --> p : 0 < ‖x - Xp a‖
    simp only [LL,Lo,if_pos K,L0,st]
    --> ⊢ (if ix ‖x - Xp a‖ = 0 then 0 else -(↑(Zn a) / rr (ix ‖x - Xp a‖))) - cf a 1 (ix ‖x - Xp a‖) + pl 0 a 0 (ix ‖x - Xp a‖) + bl a 9 3 (ix ‖x - Xp a‖) + bl a (-6) 2 (ix ‖x - Xp a‖) + pl 1 a (k + 1) (ix ‖x - Xp a‖) ≤ … - cf a 1 (ix ‖x - Xp a‖) + pl 0 a 0 (ix ‖x - Xp a‖) + pl 1 a (k + 1) (ix ‖x - Xp a‖) + (9 * bs 3 x a - 6 * bs 2 x a)
    generalize ‖x-Xp a‖=d at *
    --> d : ℝ;  u : bl a 9 3 (ix d) ≤ 9 * bs 3 x a;  w : bl a (-6) 2 (ix d) ≤ -6 * bs 2 x a;  p : 0 < d
    --> ⊢ (if ix d = 0 then 0 else -(↑(Zn a) / rr (ix d))) - cf a 1 (ix d) + pl 0 a 0 (ix d) + bl a 9 3 (ix d) + bl a (-6) 2 (ix d) + pl 1 a (k + 1) (ix d) ≤ 125e-9 * (1 / d ^ 2) - ↑(Zn a) * (1 / d) - cf a 1 (ix d) + pl 0 a 0 (ix d) + pl 1 a (k + 1) (ix d) + (9 * bs 3 x a - 6 * bs 2 x a)
    have N:=h.1.2
    --> N : 1 ≤ nn ∧ nn ≤ NN
    split_ifs with z
    --> z : ix d = 0
    --> ⊢ 0 - cf a 1 (ix d) + pl 0 a 0 (ix d) + bl a 9 3 (ix d) + bl a (-6) 2 (ix d) + pl 1 a (k + 1) (ix d) ≤ …
    · have l:=ixu (d:=d) (by omega)
      --> l : d < rr (ix d + 1)
      rw [z] at l
      --> l : d < rr (0 + 1)
      have b:=(mul_le_mul_of_nonneg_left l.le (Zn a).cast_nonneg).trans (B.1 a (mem_range.1 A)).1
      --> b : ↑(Zn a) * d ≤ 125e-9
      have:(Zn a:ℝ)*(1/d)≤0.000000125*(1/d^2) := le_trans (le_of_eq (by field_simp)) (mul_le_mul_of_nonneg_right b (by positivity))
      linarith only [this,u,w]
    --> z : ¬ix d = 0
    --> ⊢ -(↑(Zn a) / rr (ix d)) - cf a 1 (ix d) + pl 0 a 0 (ix d) + bl a 9 3 (ix d) + bl a (-6) 2 (ix d) + pl 1 a (k + 1) (ix d) ≤ …
    · have:=(r1p h).trans_le (rmo h (by omega) (ixN d))
      --> this : 0 < rr (ix d)
      have:=ixl h p.le
      --> this : rr (ix d) ≤ d
      have:(Zn a:ℝ)*(1/d)≤Zn a/rr (ix d) := by rw [mul_one_div];/-> ⊢ ↑(Zn a) / d ≤ ↑(Zn a) / rr (ix d) -/ gcongr
      linarith only [this,u,w,show 0≤1/d^2 by positivity]
  have L:=sum_le_sum L
  --> L : ∑ i ∈ range 22, LL x k i ≤ ∑ i ∈ range 22, (125e-9 * (1 / ‖x - Xp i‖ ^ 2) - ↑(Zn i) * (1 / ‖x - Xp i‖) - st i 1 x + pl 0 i 0 (ix ‖x - Xp i‖) + pl 1 i (k + 1) (ix ‖x - Xp i‖) + (9 * bs 3 x i - 6 * bs 2 x i))
  have p0:=plL h 0 0 x
  --> p0 : ∑ a ∈ range 22, pl 0 a 0 (ix ‖x - Xp a‖) ≤ ph 0 (ww 0) x
  have p1:=plL h 1 (k+1) x
  --> p1 : ∑ a ∈ range 22, pl 1 a (k + 1) (ix ‖x - Xp a‖) ≤ ph 1 (ww (k + 1)) x
  simp [ww] at p0 p1
  --> p0 : ∑ a ∈ range 22, pl 0 a 0 (ix ‖x - Xp a‖) ≤ ph 0 0 x
  --> p1 : ∑ a ∈ range 22, pl 1 a (k + 1) (ix ‖x - Xp a‖) ≤ ph 1 (wd k) x
  have u:=UUl 32 x k K
  --> u : ph 1 (wd k) x - se k ≤ UU 32 x
  have W (a) : LL x 32 a= -st a 0 x := by simp [LL,Lo,st]
  simp only [W,sum_neg_distrib] at T
  --> T : t ≤ 0.999978 + -∑ x_1 ∈ range 22, st x_1 0 x
  have S:0≤t*gradSq f x/2+2*f x*(∑ k,v k*pd (unit k) f x)+F*f x^2 := by
    apply le_of_mul_le_mul_left _ t0
    --> ⊢ t * 0 ≤ t * (t * gradSq f x / 2 + 2 * f x * ∑ k, v.ofLp k * pd (unit k) f x + F * f x ^ 2)
    have s (k):=sq_nonneg (t*pd (unit k) f x+2*v k*f x)
    --> s : ∀ (k : Fin 3), 0 ≤ (t * pd (unit k) f x + 2 * v.ofLp k * f x) ^ 2
    rw [nsq] at Q
    --> Q : 2 * (v.ofLp 0 ^ 2 + v.ofLp 1 ^ 2 + v.ofLp 2 ^ 2) ≤ t * F
    simp only [gradSq,Fin.sum_univ_three]
    --> ⊢ t * 0 ≤ t * (t * (pd (unit 0) f x ^ 2 + pd (unit 1) f x ^ 2 + pd (unit 2) f x ^ 2) / 2 + 2 * f x * (v.ofLp 0 * pd (unit 0) f x + v.ofLp 1 * pd (unit 1) f x + v.ofLp 2 * pd (unit 2) f x) + F * f x ^ 2)
    linear_combination (s 0+s 1+s 2)/2+f x^2*Q
  have G:0≤gradSq f x := by unfold gradSq;/-> ⊢ 0 ≤ ∑ k, pd (unit k) f x ^ 2 -/ positivity
  rw [sum_sub_distrib,e,V]
  --> ⊢ mu * f x ^ 2 + (∑ x_1 ∈ range 22, (st x_1 0 x * (gradSq f x / 2) + st x_1 1 x * f x ^ 2 + 125e-9 * (4 * gradSq f x - 1 / ‖x - Xp x_1‖ ^ 2 * f x ^ 2)) - ((∑ a ∈ range 22, (9 * bs 3 x a - 6 * bs 2 x a)) * f x ^ 2 + 2 * f x * ∑ k, v.ofLp k * pd (unit k) f x)) ≤ gradSq f x / 2 + (-∑ a ∈ range 22, ↑(Zn a) * (1 / ‖x - Xp a‖)) * f x ^ 2 + ph 0 0 x * f x ^ 2 + UU 32 x * f x ^ 2
  simp only [sum_add_distrib,sum_sub_distrib,←mul_sum,←sum_mul] at L ⊢
  --> L : ∑ i ∈ range 22, LL x k i ≤ 125e-9 * ∑ i ∈ range 22, 1 / ‖x - Xp i‖ ^ 2 - ∑ x_1 ∈ range 22, ↑(Zn x_1) * (1 / ‖x - Xp x_1‖) - ∑ x_1 ∈ range 22, st x_1 1 x + ∑ x_1 ∈ range 22, pl 0 x_1 0 (ix ‖x - Xp x_1‖) + ∑ x_1 ∈ range 22, pl 1 x_1 (k + 1) (ix ‖x - Xp x_1‖) + (9 * ∑ i ∈ range 22, bs 3 x i - 6 * ∑ i ∈ range 22, bs 2 x i)
  --> ⊢ mu * f x ^ 2 + ((∑ i ∈ range 22, st i 0 x) * (gradSq f x / 2) + (∑ i ∈ range 22, st i 1 x) * f x ^ 2 + 125e-9 * (4 * ∑ i ∈ range 22, gradSq f x - (∑ i ∈ range 22, 1 / ‖x - Xp i‖ ^ 2) * f x ^ 2) - ((9 * ∑ i ∈ range 22, bs 3 x i - 6 * ∑ i ∈ range 22, bs 2 x i) * f x ^ 2 + 2 * f x * ∑ x_1, v.ofLp x_1 * pd (unit x_1) f x)) ≤ …
  simp only [sum_const,card_range,nsmul_eq_mul]
  --> ⊢ mu * f x ^ 2 + (… + 125e-9 * (4 * (↑22 * gradSq f x) - …) - …) ≤ …
  push_cast
  --> ⊢ mu * f x ^ 2 + (… + 125e-9 * (4 * (22 * gradSq f x) - …) - …) ≤ …
  linear_combination S+gradSq f x/2*T+f x^2*(hF+L+p0+p1+u)
lemma one {f:Space→ℝ} (t:Test f) : mu*(∫ x,f x^2)-∑ a∈range 22,((∫ x,f x*gf a 2 x)^2+(∫ x,f x*gf a 3 x)^2)≤form₁ VN f f+(∫ x,ph 0 0 x*f x^2)+∫ x,UU 32 x*f x^2 := by
  have i (a j):=(fxI t a j).1.const_mul (bb a j)
  --> i : ∀ (a j : ℕ), Integrable (fun x => bb a j * fx f a j x) volume
  have I (a):=integrable_finsetSum (range 8) fun j _=>i a j
  --> I : ∀ (a : ℕ), Integrable (fun a_1 => ∑ i ∈ range 8, bb a i * fx f a i a_1) volume
  have J (a) : Integrable fun x=>(st a 0 x*(gradSq f x/2)+st a 1 x*f x^2)+0.000000125*(4*gradSq f x-1/‖x-Xp a‖^2*f x^2)-∑ j∈range 8,bb a j*fx f a j x := Integrable.sub (by fun_prop) (I a)
  have K:=integrable_finsetSum (range 22) fun a _=>J a
  --> K : Integrable (fun a => ∑ i ∈ range 22, (st i 0 a * (gradSq f a / 2) + st i 1 a * f a ^ 2 + 125e-9 * (4 * gradSq f a - 1 / ‖a - Xp i‖ ^ 2 * f a ^ 2) - ∑ j ∈ range 8, bb i j * fx f i j a)) volume
  have m:=integral_mono_ae (by exact Integrable.add (by fun_prop) K) (by fun_prop) ((ae_all_iff.2 fun a=>volume.ae_ne (Xp a)).mono (ptw h B g f))
  --> m : ∫ (x : Space), mu * f x ^ 2 + ∑ a ∈ range 22, (st a 0 x * (gradSq f x / 2) + st a 1 x * f x ^ 2 + 125e-9 * (4 * gradSq f x - 1 / ‖x - Xp a‖ ^ 2 * f x ^ 2) - ∑ j ∈ range 8, bb a j * fx f a j x) ≤ ∫ (x : Space), gradSq f x / 2 + VN x * f x ^ 2 + ph 0 0 x * f x ^ 2 + UU 32 x * f x ^ 2
  rw [integral_add (by fun_prop) K,integral_finsetSum _ fun a _=>J a,integral_const_mul] at m
  --> m : (mu * ∫ (a : Space), f a ^ 2) + ∑ i ∈ range 22, ∫ (a : Space), st i 0 a * (gradSq f a / 2) + st i 1 a * f a ^ 2 + 125e-9 * (4 * gradSq f a - 1 / ‖a - Xp i‖ ^ 2 * f a ^ 2) - ∑ j ∈ range 8, bb i j * fx f i j a ≤ …
  refine le_trans ?_ (m.trans ?_)
  --> ⊢ … ≤ (mu * ∫ (a : Space), f a ^ 2) + ∑ i ∈ range 22, ∫ (a : Space), st i 0 a * (gradSq f a / 2) + st i 1 a * f a ^ 2 + 125e-9 * (4 * gradSq f a - 1 / ‖a - Xp i‖ ^ 2 * f a ^ 2) - ∑ j ∈ range 8, bb i j * fx f i j a
  · rw [sub_eq_add_neg,←sum_neg_distrib]
    --> ⊢ (mu * ∫ (x : Space), f x ^ 2) + ∑ x ∈ range 22, -((∫ (x_1 : Space), f x_1 * gf x 2 x_1) ^ 2 + (∫ (x_1 : Space), f x_1 * gf x 3 x_1) ^ 2) ≤ …
    refine add_le_add le_rfl (sum_le_sum fun a A=>?_)
    --> a : ℕ;  A : a ∈ range 22
    --> ⊢ -((∫ (x : Space), f x * gf a 2 x) ^ 2 + (∫ (x : Space), f x * gf a 3 x) ^ 2) ≤ ∫ (a_1 : Space), st a 0 a_1 * (gradSq f a_1 / 2) + st a 1 a_1 * f a_1 ^ 2 + 125e-9 * (4 * gradSq f a_1 - 1 / ‖a_1 - Xp a‖ ^ 2 * f a_1 ^ 2) - ∑ j ∈ range 8, bb a j * fx f a j a_1
    rw [integral_sub (by fun_prop) (I a),integral_add (by fun_prop) (by fun_prop),integral_const_mul,integral_sub (by fun_prop) (by fun_prop),integral_finsetSum _ fun j _=>i a j]
    --> ⊢ … ≤ (∫ (a_1 : Space), …) + 125e-9 * ((∫ (a : Space), 4 * gradSq f a) - ∫ (a_1 : Space), 1 / ‖a_1 - Xp a‖ ^ 2 * f a_1 ^ 2) - ∑ i ∈ range 8, ∫ (a_1 : Space), bb a i * fx f a i a_1
    simp only [integral_const_mul,(fxI t _ _).2,mul_zero,sum_const_zero]
    --> ⊢ … ≤ … + 125e-9 * ((4 * ∫ (a : Space), gradSq f a) - …) - 0
    linarith only [rad3 h (mem_range.1 A) t,hardy t (Xp a)]
  --> ⊢ ∫ (x : Space), gradSq f x / 2 + VN x * f x ^ 2 + ph 0 0 x * f x ^ 2 + UU 32 x * f x ^ 2 ≤ …
  · rw [form₁_self wVN t.trial]
    --> ⊢ … ≤ (((∫ (x : Space), gradSq f x) / 2 + ∫ (x : Space), VN x * f x ^ 2) + ∫ (x : Space), ph 0 0 x * f x ^ 2) + ∫ (x : Space), UU 32 x * f x ^ 2
    simp (disch:=fun_prop) only [integral_add,integral_div,le_refl]
lemma low (φ:Fin 18→Space→ℝ) (o:AreOrbitals φ) : Enn+36*mu-2*∑ a∈range 22,(hn a 2+hn a 3)-DD 0-DD 1≤hartreeFock nuclei φ φ := by
  obtain ⟨f,t,rfl⟩:∃ f:ℕ→Space→ℝ,(∀ i,Test (f i))∧φ=fun i:Fin 18=>f i:=⟨fun i=>φ (Fin.ofNat 18 i),fun i=>⟨(o.1 _).1,(o.1 _).2⟩,by simp⟩
  --> ⊢ … ≤ hartreeFock nuclei (fun i => f ↑i) fun i => f ↑i
  have T (i):=(t i).trial
  --> T : ∀ (i : ℕ), Trial (f i)
  have O:Orbitals 18 f:=⟨fun i _=>T i,fun i a j b=>by simpa using o.2 ⟨i,a⟩ ⟨j,b⟩⟩
  have a:=ons1 O
  --> a : (2 * ∑ i ∈ range 18, ∫ (x : Space), UU 32 x * f i x ^ 2) - DD 1 ≤ ∑ i ∈ range 18, ∑ j ∈ range 18, (CC (f i * f i) (f j * f j) - CC (f i * f j) (f j * f i))
  have b:=ons0 (f:=rho f) (by unfold rho;/-> ⊢ Rapid fun x => ∑ i ∈ range 18, f i x ^ 2 -/ fun_prop)
  --> b : (2 * ∫ (x : Space), ph 0 0 x * rho f x) - DD 0 ≤ CC (rho f) (rho f)
  rw [CCrho T,Irho T (by fun_prop)] at b
  --> b : (2 * ∑ i ∈ range 18, ∫ (x : Space), ph 0 0 x * f i x ^ 2) - DD 0 ≤ ∑ i ∈ range 18, ∑ j ∈ range 18, CC (f i * f i) (f j * f j)
  have c:=sum_le_sum fun i (_:i∈range 18)=>one h B g (t i)
  --> c : ∑ i ∈ range 18, ((mu * ∫ (x : Space), f i x ^ 2) - ∑ a ∈ range 22, ((∫ (x : Space), f i x * gf a 2 x) ^ 2 + (∫ (x : Space), f i x * gf a 3 x) ^ 2)) ≤ ∑ i ∈ range 18, ((form₁ VN (f i) (f i) + ∫ (x : Space), ph 0 0 x * f i x ^ 2) + ∫ (x : Space), UU 32 x * f i x ^ 2)
  have d (a c):=(QM.bessel (u:=f) (range 18) (fun i _=>Decays₂.memLp (by have:=t i;fun_prop)) (fun i a j b=>O.2 i (mem_range.1 a) j (mem_range.1 b)) (gfm h a c)).trans (gfn h a c)
  --> d : ∀ (a c : ℕ), ∑ i ∈ range 18, (∫ (x : Space), f i x * gf a c x) ^ 2 ≤ hn a c
  have e:=sum_le_sum fun a (_:a∈range 22)=>add_le_add (d a 2) (d a 3)
  --> e : ∑ i ∈ range 22, (∑ i_1 ∈ range 18, (∫ (x : Space), f i_1 x * gf i 2 x) ^ 2 + ∑ i_1 ∈ range 18, (∫ (x : Space), f i_1 x * gf i 3 x) ^ 2) ≤ ∑ i ∈ range 22, (hn i 2 + hn i 3)
  have n:∑ i∈range 18,mu*∫ x,f i x^2=18*mu := by
    have:=o.2
    --> this : ∀ (i j : Fin 18), ∫ (r : Space), (fun i => f ↑i) i r * (fun i => f ↑i) j r = if i = j then 1 else 0
    simp only [] at this
    --> this : ∀ (i j : Fin 18), ∫ (r : Space), f (↑i) r * f (↑j) r = if i = j then 1 else 0
    simp [sum_range,sq,this]
  rw [sum_sub_distrib,n,sum_comm] at c
  --> c : 18 * mu - ∑ y ∈ range 22, ∑ x ∈ range 18, ((∫ (x_1 : Space), f x x_1 * gf y 2 x_1) ^ 2 + (∫ (x_1 : Space), f x x_1 * gf y 3 x_1) ^ 2) ≤ …
  rw [hfE g T,EE]
  --> ⊢ … ≤ Enn + 2 * ∑ i ∈ range 18, form₁ VN (f i) (f i) + (2 * ∑ i ∈ range 18, ∑ j ∈ range 18, CC (f i * f i) (f j * f j) - ∑ i ∈ range 18, ∑ j ∈ range 18, CC (f i * f j) (f j * f i))
  simp only [sum_add_distrib,sum_sub_distrib] at a c e ⊢
  --> a : … ≤ ∑ x ∈ range 18, ∑ x_1 ∈ range 18, CC (f x * f x) (f x_1 * f x_1) - ∑ x ∈ range 18, ∑ x_1 ∈ range 18, CC (f x * f x_1) (f x_1 * f x)
  --> c : 18 * mu - (∑ x ∈ range 22, ∑ x_1 ∈ range 18, (∫ (x_2 : Space), f x_1 x_2 * gf x 2 x_2) ^ 2 + ∑ x ∈ range 22, ∑ x_1 ∈ range 18, (∫ (x_2 : Space), f x_1 x_2 * gf x 3 x_2) ^ 2) ≤ (∑ x ∈ range 18, form₁ VN (f x) (f x) + ∑ x ∈ range 18, ∫ (x_1 : Space), ph 0 0 x_1 * f x x_1 ^ 2) + ∑ x ∈ range 18, ∫ (x_1 : Space), UU 32 x_1 * f x x_1 ^ 2
  --> e : ∑ x ∈ range 22, ∑ i ∈ range 18, (∫ (x_1 : Space), f i x_1 * gf x 2 x_1) ^ 2 + ∑ x ∈ range 22, ∑ i ∈ range 18, (∫ (x_1 : Space), f i x_1 * gf x 3 x_1) ^ 2 ≤ ∑ x ∈ range 22, hn x 2 + ∑ x ∈ range 22, hn x 3
  --> ⊢ Enn + 36 * mu - 2 * (∑ x ∈ range 22, hn x 2 + ∑ x ∈ range 22, hn x 3) - DD 0 - DD 1 ≤ …
  linarith only [a,b,c,e]
end
end

-- Module Up
def Up.Facts : Prop :=
  (∀ «p» : ℕ, «p» < Numerics.«nb» → ((0 : ℝ) < (Numerics.«ga» «p»))) ∧
  (∀ «i» : ℕ, «i» < (18 : ℕ) → ((0 : ℝ) < (Numerics.«gW» «i» «i»))) ∧
  (Numerics.«Eup» < (-(179.961 : ℝ))) ∧
  True
section
open MeasureTheory QM Numerics Finset
noncomputable section
open Filter Topology
lemma cvs {F:ℕ→Space→ℝ} {f} (h:Converges F f) {c:ℕ→ℝ} {d} (t:Tendsto c atTop (𝓝 d)) : Converges (fun n x=>c n*F n x) (fun x=>d*f x) := by
  obtain ⟨B,b⟩:=t.abs.bddAbove_range
  refine ⟨fun n=>(h.measurable n).const_mul _,fun k=>?_,h.tendsto.mono fun x u=>t.mul u⟩
  obtain ⟨C,u⟩:=h.decay k
  refine ⟨B*C,fun n x=>?_⟩
  have v:|c n|≤B:=b ⟨n,rfl⟩
  rw [abs_mul,mul_left_comm]
  exact mul_le_mul v (u n x) (by positivity) ((abs_nonneg _).trans v)
lemma aps {F:ℕ→Space→ℝ} {f} (h:Approximates F f) {c:ℕ→ℝ} {d} (t:Tendsto c atTop (𝓝 d)) : Approximates (fun n x=>c n*F n x) (fun x=>d*f x) :=
  ⟨fun n=>(h.test n).const_mul _,h.trial.const_mul _,cvs h.value t,fun v=>(cvs (h.slope v) t).congr (fun _ _=>pd_const_mul _) (.of_forall fun _=>pd_const_mul _)⟩
lemma apo {f} (o:Orbitals 18 f) (m) (hm:m≤18) : ∃ F:ℕ→ℕ→Space→ℝ,(∀ i n,Test (F i n))∧(∀ i< m,Approximates (F i) (f i))∧∀ᶠ n in atTop,∀ i< m,∀ j< m,∫ x,F i n x*F j n x=if i=j then 1 else 0 := by
  induction m with
  --> hm : 0 ≤ 18
  --> ⊢ ∃ F, (∀ (i n : ℕ), Test (F i n)) ∧ (∀ i < 0, Approximates (F i) (f i)) ∧ ∀ᶠ (n : ℕ) in atTop, ∀ i < 0, ∀ j < 0, …
  | zero => exact ⟨fun _ _ _=>0,fun _ _=>⟨contDiff_const,HasCompactSupport.zero⟩,by simp,by simp⟩
  | succ m ih =>
    --> ih : m ≤ 18 → ∃ F, (∀ (i n : ℕ), Test (F i n)) ∧ (∀ i < m, Approximates (F i) (f i)) ∧ ∀ᶠ (n : ℕ) in atTop, ∀ i < m, ∀ j < m, ∫ (x : Space), F i n x * F j n x = if i = j then 1 else 0
    --> hm : m + 1 ≤ 18
    --> ⊢ ∃ F, (∀ (i n : ℕ), Test (F i n)) ∧ (∀ i < m + 1, Approximates (F i) (f i)) ∧ ∀ᶠ (n : ℕ) in atTop, ∀ i < m + 1, ∀ j < m + 1, …
    obtain ⟨F,t,a,e⟩:=ih (by omega)
    --> F : ℕ → ℕ → Space → ℝ;  t : ∀ (i n : ℕ), Test (F i n);  a : ∀ i < m, Approximates (F i) (f i)
    --> e : ∀ᶠ (n : ℕ) in atTop, ∀ i < m, ∀ j < m, ∫ (x : Space), F i n x * F j n x = if i = j then 1 else 0
    obtain ⟨G,g⟩:=(o.trial m hm).exists_approximates
    --> G : ℕ → Space → ℝ;  g : Approximates G (f m)
    have tg:=g.test
    --> tg : ∀ (n : ℕ), Test (G n)
    let c i n:=∫ x,F i n x*G n x
    have hc (i) (hi:i< m) : Tendsto (c i) atTop (𝓝 0) := by
      simpa [o.overlap i (by omega) m hm,hi.ne] using ((a i hi).value.mul g.value).integral
    let H n x:=G n x-∑ i∈range m,c i n*F i n x
    have h:Approximates H (f m) := by
      simpa [H,sub_eq_add_neg] using g.add (Approximates.sum (range m) (fun _=> -1) fun i hi=>aps (a i (mem_range.1 hi)) (hc i (mem_range.1 hi)))
    let s n:=∫ x,H n x*H n x
    have hs:Tendsto s atTop (𝓝 1) := by simpa [o.overlap m hm m hm] using (h.value.mul h.value).integral
    let K n x:=(√(s n))⁻¹*H n x
    have k:Approximates K (f m) := by simpa using aps h (hs.sqrt.inv₀ (by simp))
    refine ⟨fun i=>if i=m then K else F i,fun i n=>?_,fun i hi=>?_,?_⟩
    --> i n : ℕ  ⊢ Test ((fun i => if i = m then K else F i) i n)
    · dsimp only;split_ifs;/-> h✝ : i = m  ⊢ Test (K n) -/ exacts [k.test n,t i n]
    --> i : ℕ;  hi : i < m + 1  ⊢ Approximates ((fun i => if i = m then K else F i) i) (f i)
    · dsimp only;split_ifs with q;/-> q : i = m  ⊢ Approximates K (f i) -/ exacts [q ▸ k,a i (by omega)]
    --> ⊢ ∀ᶠ (n : ℕ) in atTop, ∀ i < m + 1, ∀ j < m + 1, ∫ (x : Space), (fun i => if i = m then K else F i) i n x * (fun i => if i = m then K else F i) j n x = if i = j then 1 else 0
    filter_upwards [e,hs.eventually_const_lt one_pos] with n e p i hi j hj
    --> n : ℕ;  e : ∀ i < m, ∀ j < m, ∫ (x : Space), F i n x * F j n x = if i = j then 1 else 0;  p : 0 < s n
    --> i : ℕ;  hi : i < m + 1;  j : ℕ;  hj : j < m + 1
    --> ⊢ ∫ (x : Space), (if i = m then K else F i) n x * (if j = m then K else F j) n x = if i = j then 1 else 0
    have z (i) (hi:i< m) : ∫ x,F i n x*K n x=0 := by
      simp only [K,mul_left_comm (F i n _),integral_const_mul]
      --> ⊢ (√(s n))⁻¹ * ∫ (a : Space), F i n a * H n a = 0
      apply mul_eq_zero_of_right
      --> ⊢ ∫ (a : Space), F i n a * H n a = 0
      simp only [H,mul_sub,mul_sum,mul_left_comm (F i n _)]
      --> ⊢ ∫ (a : Space), F i n a * G n a - ∑ x ∈ range m, c x n * (F i n a * F x n a) = 0
      rw [integral_sub (by fun_prop) (by fun_prop),integral_finsetSum _ (by intros;fun_prop),sum_congr rfl fun j hj=>by rw [integral_const_mul,e i hi j (mem_range.1 hj)]]
      --> ⊢ ((∫ (a : Space), F i n a * G n a) - ∑ j ∈ range m, c j n * if i = j then 1 else 0) = 0
      simp [hi,c]
    by_cases u:i=m <;> by_cases v:j=m
    --> u : i = m;  v : j = m
    · simp only [u,v,if_true,K,mul_mul_mul_comm _ (H n _),integral_const_mul]
      --> ⊢ (√(s n))⁻¹ * (√(s n))⁻¹ * ∫ (a : Space), H n a * H n a = 1
      rw [←mul_inv,Real.mul_self_sqrt p.le];/-> ⊢ (s n)⁻¹ * ∫ (a : Space), H n a * H n a = 1 -/ exact inv_mul_cancel₀ p.ne'
    --> u : i = m;  v : ¬j = m
    · simpa [u,v,Ne.symm v,mul_comm] using z j (by omega)
    --> u : ¬i = m;  v : j = m
    · simpa [u,v] using z i (by omega)
    --> u : ¬i = m;  v : ¬j = m
    · simpa [u,v] using e i (by omega) j (by omega)
lemma cvC {F G:ℕ→Space→ℝ} {f g} (a:Converges F f) (b:Converges G g) (rf:Rapid f) (rg:Rapid g) : Tendsto (fun n=>CC (F n) (G n)) atTop (𝓝 (CC f g)) := by
  have e {f g:Space→ℝ} (rf:Rapid f) (rg:Rapid g) : CC f g=∫ p:Space×Space,1/‖p.1-p.2‖*(f p.1*g p.2) := by
    have i:Integrable fun p:Space×Space=>1/‖p.1-p.2‖*(f p.1*g p.2) := by fun_prop
    refine Eq.trans ?_ (integral_prod _ i).symm
    --> ⊢ CC f g = ∫ (x : Space) (y : Space), 1 / ‖(x, y).1 - (x, y).2‖ * (f (x, y).1 * g (x, y).2)
    simp only [CC,one_div_mul_eq_div]
  have r {F:ℕ→Space→ℝ} {f} (a:Converges F f) (n) : Rapid (F n) := ⟨a.measurable n,fun k=>(a.decay k).imp fun _ h=>h n⟩
  simp only [e rf rg,e (r a _) (r b _)]
  --> ⊢ Tendsto (fun n => ∫ (p : Space × Space), 1 / ‖p.1 - p.2‖ * (F n p.1 * G n p.2)) atTop (𝓝 (∫ (p : Space × Space), 1 / ‖p.1 - p.2‖ * (f p.1 * g p.2)))
  refine Converges.integral_mul ⟨fun n=>((a.measurable n).comp measurable_fst).mul ((b.measurable n).comp measurable_snd),fun k=>?_,?_⟩ (by fun_prop)
  --> k : ℕ  ⊢ ∃ C, ∀ (n : ℕ) (x : Space × Space), (1 + ‖x‖) ^ k * |F n x.1 * G n x.2| ≤ C
  · obtain ⟨A,u⟩:=a.decay k
    --> A : ℝ;  u : ∀ (n : ℕ) (x : Space), (1 + ‖x‖) ^ k * |F n x| ≤ A
    obtain ⟨B,v⟩:=b.decay k
    --> B : ℝ;  v : ∀ (n : ℕ) (x : Space), (1 + ‖x‖) ^ k * |G n x| ≤ B
    refine ⟨A*B,fun n p=>le_trans ?_ (mul_le_mul (u n p.1) (v n p.2) (by positivity) (le_trans (by positivity) (u 0 0)))⟩
    --> n : ℕ;  p : Space × Space
    --> ⊢ (1 + ‖p‖) ^ k * |F n p.1 * G n p.2| ≤ (1 + ‖p.1‖) ^ k * |F n p.1| * ((1 + ‖p.2‖) ^ k * |G n p.2|)
    rw [mul_mul_mul_comm,←mul_pow,abs_mul]
    --> ⊢ (1 + ‖p‖) ^ k * (|F n p.1| * |G n p.2|) ≤ ((1 + ‖p.1‖) * (1 + ‖p.2‖)) ^ k * (|F n p.1| * |G n p.2|)
    gcongr
    --> ⊢ 1 + ‖p‖ ≤ (1 + ‖p.1‖) * (1 + ‖p.2‖)
    rw [Prod.norm_def]
    --> ⊢ 1 + max ‖p.1‖ ‖p.2‖ ≤ (1 + ‖p.1‖) * (1 + ‖p.2‖)
    rcases max_choice ‖p.1‖ ‖p.2‖ with h|h <;> nlinarith [norm_nonneg p.1,norm_nonneg p.2]
  --> ⊢ ∀ᵐ (x : Space × Space), Tendsto (fun x_1 => F x_1 x.1 * G x_1 x.2) atTop (𝓝 (f x.1 * g x.2))
  · filter_upwards [Measure.quasiMeasurePreserving_fst.ae a.tendsto,Measure.quasiMeasurePreserving_snd.ae b.tendsto] with p u v using u.mul v
lemma rap2 (a b:Space→ℝ) (u:Trial a) (v:Trial b) : Rapid fun x=>a x*b x := by fun_prop
lemma upE (h:Geo.Facts) {f} (o:Orbitals 18 f) {q:ℝ} (l:∀ φ:Fin 18→Space→ℝ,AreOrbitals φ→q≤hartreeFock nuclei φ φ) : q≤EE f := by
  obtain ⟨F,t,a,e⟩:=apo o 18 le_rfl
  --> F : ℕ → ℕ → Space → ℝ;  t : ∀ (i n : ℕ), Test (F i n);  a : ∀ i < 18, Approximates (F i) (f i)
  --> e : ∀ᶠ (n : ℕ) in atTop, ∀ i < 18, ∀ j < 18, ∫ (x : Space), F i n x * F j n x = if i = j then 1 else 0
  have A (i:Fin 18):=a i i.2
  --> A : ∀ (i : Fin 18), Approximates (F ↑i) (f ↑i)
  have T (i:Fin 18):=(A i).trial
  --> T : ∀ (i : Fin 18), Trial (f ↑i)
  have R (i j:Fin 18) : Rapid fun x=>f i x*f j x := rap2 _ _ (T i) (T j)
  have c (i j k l):=cvC ((A i).value.mul (A j).value) ((A k).value.mul (A l).value) (R i j) (R k l)
  --> c : ∀ (i j k l : Fin 18), Tendsto (fun n => CC (fun x => F (↑i) n x * F (↑j) n x) fun x => F (↑k) n x * F (↑l) n x) atTop (𝓝 (CC (fun x => f (↑i) x * f (↑j) x) fun x => f (↑k) x * f (↑l) x))
  have u:Tendsto (fun n=>EE (F · n)) atTop (𝓝 (EE f)) := by
    simp only [EE,sum_range]
    --> ⊢ Tendsto (fun n => Enn + 2 * ∑ i, form₁ VN (F (↑i) n) (F (↑i) n) + (2 * ∑ i, ∑ i_1, CC (F (↑i) n * F (↑i) n) (F (↑i_1) n * F (↑i_1) n) - ∑ i, ∑ i_1, CC (F (↑i) n * F (↑i_1) n) (F (↑i_1) n * F (↑i) n))) atTop (𝓝 (Enn + 2 * ∑ i, form₁ VN (f ↑i) (f ↑i) + (2 * ∑ i, ∑ i_1, CC (f ↑i * f ↑i) (f ↑i_1 * f ↑i_1) - ∑ i, ∑ i_1, CC (f ↑i * f ↑i_1) (f ↑i_1 * f ↑i))))
    exact (((tendsto_finset_sum _ fun i _=>(A i).tendsto_form₁ (A i) wVN).const_mul 2).const_add _).add (((tendsto_finset_sum _ fun i _=>tendsto_finset_sum _ fun j _=>c i i j j).const_mul 2).sub (tendsto_finset_sum _ fun i _=>tendsto_finset_sum _ fun j _=>c i j j i))
  refine ge_of_tendsto u (e.mono fun n e=>?_)
  --> n : ℕ;  e : ∀ i < 18, ∀ j < 18, ∫ (x : Space), F i n x * F j n x = if i = j then 1 else 0
  --> ⊢ q ≤ EE fun x => F x n
  rw [←hfE h fun i=>(t i n).trial]
  --> ⊢ q ≤ hartreeFock nuclei (fun i => F (↑i) n) fun i => F (↑i) n
  exact l _ ⟨fun i=>⟨(t i n).1,(t i n).2⟩,fun i j=>by simpa [Fin.ext_iff] using e i i.2 j j.2⟩
def gb (p:ℕ) := gto (ga p) (.toLp 2 fun k=>gc p k) 0
@[simp] lemma bze (x:ℝ) : bz x=boys 0 x := by
  simp only [bz]
  --> ⊢ (if 123457e-7 < x then spi * erf (if 123457e-7 < x then √x else 1) / if 123457e-7 < x then √x else 1 else boys 0 x) = boys 0 x
  split_ifs with h
  --> h : 123457e-7 < x  ⊢ spi * erf √x / √x = boys 0 x
  · have p:0<x := by linarith
    have e:=softCoulomb_eq_erf 1 (Real.sqrt_pos.2 p).ne'
    --> e : softCoulomb 1 √x = erf (1 * √x) / √x
    simp only [softCoulomb_eq_boys,one_pow,one_mul,Real.sq_sqrt p.le] at e
    --> e : 2 * 1 / √Real.pi * boys 0 x = erf √x / √x
    rw [mul_div_assoc,←e,spi];/-> ⊢ √Real.pi / 2 * (2 * 1 / √Real.pi * boys 0 x) = boys 0 x -/ field_simp
  --> h : ¬123457e-7 < x  ⊢ boys 0 x = boys 0 x
  · rfl
lemma tri (f:ℕ→ℕ→ℝ) (s:∀ i j,f i j=f j i) (n) : ∑ i∈range n,(2*∑ j∈range i,f i j+f i i)=∑ i∈range n,∑ j∈range n,f i j := …  -- left out, as it's much like another proof
lemma hc0 (p X) : hermiteCoulomb 0 p ![0,0,0] X=boys 0 (p*(X 0^2+X 1^2+X 2^2)) := by simp [hermiteCoulomb_zero]
lemma upV (g:Geo.Facts) (h:Up.Facts) : ∃ f,Orbitals 18 f∧EE f=Eup := by
  have P:=h.1
  --> P : ∀ p < nb, 0 < ga p
  have t (p) (hp:p<nb) : Trial (gb p) := by have:=P p hp;unfold gb;/-> this : 0 < ga p  ⊢ Trial (gto (ga p) (WithLp.toLp 2 fun k => gc p ↑k) 0) -/ fun_prop (disch:=assumption)
  have o:Orbitals 18 (combine nb gb gU) := orbitals_of_gramSchmidt t gS gC gW (fun p a q b=>by
    --> p : ℕ;  a : p < nb;  q : ℕ;  b : q < nb  ⊢ ∫ (y : Space), gb p y * gb q y = gS p q
    simp only [gb,gto_overlap (add_pos (P p a) (P q b)),gS,prod_range];rfl) (fun j _ i _=>by rw [gW];try simp only [sum_range]) (fun i p=>by rw [gU];try simp only [sum_range]) h.2.1
  refine ⟨_,o,?_⟩
  --> ⊢ EE (combine nb gb gU) = Eup
  have e:=elements_molecule 36 18 nuclei
  --> e : Elements (form (molecule 36 18 nuclei)) (nuclearRepulsion nuclei) (form₁ fun y => -(List.map (fun n => n.1 / ‖y - n.2‖) nuclei).sum) fun ρ σ => ∫ (y : Space) (z : Space), ρ y * σ z / ‖y - z‖
  have a : nuclearRepulsion nuclei=Enn := by rw [nuc g,nuclearRepulsion_nucleiOf];rfl
  have b : (fun x:Space=> -(nuclei.map fun n=>n.1/‖x-n.2‖).sum)=VN := by
    ext x;rw [nuc g,sum_nucleiOf];/-> x : Space  ⊢ -∑ a ∈ range 12, (↑(Zn a), !₂[XX a 0, XX a 1, XX a 2]).1 / ‖x - (↑(Zn a), !₂[XX a 0, XX a 1, XX a 2]).2‖ = VN x -/ simp [VN,Xp,div_eq_mul_inv]
  rw [a,b] at e
  --> e : Elements (form (molecule 36 18 nuclei)) Enn (form₁ VN) …
  change Elements _ _ _ CC at e
  --> e : Elements (form (molecule 36 18 nuclei)) Enn (form₁ VN) CC
  have d:=(e.single o o rfl).symm.trans (e.density t (P:=gP) (Q:=gP) o o rfl (fun _ _=>rfl) (fun _ _=>rfl))
  refine Eq.trans (by simp only [EE,sum_sub_distrib];ring) (d.trans ?_)
  --> ⊢ Enn + ∑ p ∈ range nb, ∑ q ∈ range nb, (gP p q + gP p q) * form₁ VN (gb p) (gb q) + (∑ p ∈ range nb, ∑ q ∈ range nb, ∑ r ∈ range nb, ∑ s ∈ range nb, ((gP p q + gP p q) * (gP r s + gP r s) - gP p s * gP q r - gP p s * gP q r) * CC (gb p * gb q) (gb r * gb s)) / 2 = Eup
  have pp {p q} (a:p∈range nb) (b:q∈range nb):=add_pos (P p (mem_range.1 a)) (P q (mem_range.1 b))
  --> pp : ∀ {p q : ℕ}, p ∈ range nb → q ∈ range nb → 0 < ga p + ga q
  unfold Eup
  --> ⊢ … = Enn + ∑ p ∈ range nb, ∑ q ∈ range nb, (gP p q + gP p q) * gH p q + (∑ p ∈ range nb, (2 * ∑ q ∈ range p, gR p q + gR p p)) / 2
  refine congrArg₂ (·+·) (congrArg _ (sum_congr rfl fun p a=>sum_congr rfl fun q b=>congrArg _ ?_)) (congrArg (·/2) ?_)
  --> p : ℕ;  a : p ∈ range nb;  q : ℕ;  b : q ∈ range nb  ⊢ form₁ VN (gb p) (gb q) = gH p q
  · have u:=t p (mem_range.1 a)
    --> u : Trial (gb p)
    have v:=t q (mem_range.1 b)
    --> v : Trial (gb q)
    rw [form₁_eq wVN u v,gH,sub_eq_add_neg]
    --> ⊢ ∑ k, (∫ (x : Space), pd (unit k) (gb p) x * pd (unit k) (gb q) x) / 2 + ∫ (x : Space), VN x * (gb p x * gb q x) = ∑ k ∈ range 3, (∏ j ∈ range 3, if j = k then qm_slopes (ga p) (gc p j) 0 (ga q) (gc q j) 0 else ov p q j) / 2 + -∑ a ∈ range 12, ↑(Zn a) * gV p q a
    congr 1
    --> ⊢ ∑ k, (∫ (x : Space), pd (unit k) (gb p) x * pd (unit k) (gb q) x) / 2 = ∑ k ∈ range 3, (∏ j ∈ range 3, if j = k then qm_slopes (ga p) (gc p j) 0 (ga q) (gc q j) 0 else ov p q j) / 2
    · simp only [gb,gto_slopes (pp a b),sum_range,prod_range,Fin.val_inj];/-> ⊢ ∑ x, (∏ x_1, if x_1 = x then qm_slopes (ga p) (gc p ↑x_1) (0 x_1) (ga q) (gc q ↑x_1) (0 x_1) else qm_overlap (ga p) (gc p ↑x_1) (0 x_1) (ga q) (gc q ↑x_1) (0 x_1)) / 2 = ∑ x, (∏ x_1, if x_1 = x then qm_slopes (ga p) (gc p ↑x_1) 0 (ga q) (gc q ↑x_1) 0 else ov p q ↑x_1) / 2 -/ rfl
    --> ⊢ ∫ (x : Space), VN x * (gb p x * gb q x) = -∑ a ∈ range 12, ↑(Zn a) * gV p q a
    simp only [VN,neg_mul,integral_neg,sum_mul,mul_assoc]
    --> ⊢ -∫ (a : Space), ∑ x ∈ range 12, ↑(Zn x) * (1 / ‖a - Xp x‖ * (gb p a * gb q a)) = -∑ a ∈ range 12, ↑(Zn a) * gV p q a
    rw [integral_finsetSum _ (by intros;/-> a✝ : i✝ ∈ range 12  ⊢ Integrable (fun a => ↑(Zn i✝) * (1 / ‖a - Xp i✝‖ * (gb p a * gb q a))) volume -/ fun_prop)]
    --> ⊢ -∑ i ∈ range 12, ∫ (a : Space), ↑(Zn i) * (1 / ‖a - Xp i‖ * (gb p a * gb q a)) = -∑ a ∈ range 12, ↑(Zn a) * gV p q a
    refine congrArg _ (sum_congr rfl fun c _=>?_)
    --> c : ℕ;  x✝ : c ∈ range 12
    --> ⊢ ∫ (a : Space), ↑(Zn c) * (1 / ‖a - Xp c‖ * (gb p a * gb q a)) = ↑(Zn c) * gV p q c
    rw [integral_const_mul,gb,gb,gto_coulomb (pp a b)]
    --> ⊢ ↑(Zn c) * (2 * Real.pi / (ga p + ga q) * hermiteSum (ga p) (WithLp.toLp 2 fun k => gc p ↑k) 0 (ga q) (WithLp.toLp 2 fun k => gc q ↑k) 0 fun t => hermiteCoulomb 0 (ga p + ga q) t (productCentre (ga p) (WithLp.toLp 2 fun k => gc p ↑k) (ga q) (WithLp.toLp 2 fun k => gc q ↑k) - Xp c)) = ↑(Zn c) * gV p q c
    simp [hermiteSum,hc0,gV,gK,gM,productCentre,sum_range_succ,prod_range_succ,mul_assoc]
  --> ⊢ ∑ p ∈ range nb, … = ∑ p ∈ range nb, …
  have G {p q r s} (a:p∈range nb) (b:q∈range nb) (c:r∈range nb) (d:s∈range nb) : CC (gb p*gb q) (gb r*gb s)=gG p q r s := by
    simp only [CC,Pi.mul_apply,gb,gto_repulsion (pp a b) (pp c d)]
    simp [hermiteSum,hc0,gG,gK,gM,productCentre,sum_range_succ,prod_range_succ,mul_assoc]
  have sP (p q) : gP p q=gP q p := by simp only [gP,mul_comm]
  have sM (p q k) : gM p q k=gM q p k := by simp only [gM,add_comm]
  have sK (p q) : gK p q=gK q p := by
    refine prod_congr rfl fun k _=>?_
    --> k : ℕ;  x✝ : k ∈ range 3
    --> ⊢ qm_product (ga p) (gc p k) 0 (ga q) (gc q k) 0 0 = qm_product (ga q) (gc q k) 0 (ga p) (gc p k) 0 0
    have z (a b c) : qm_expansion 0 0 0 a b c=1 := by rw [qm_expansion];/-> ⊢ (if 0 + 0 < 0 then 0 else if 0 > 0 then (if 0 = 0 then 0 else a * qm_expansion (0 - 1) 0 (0 - 1) a b c) + b * qm_expansion (0 - 1) 0 0 a b c + ↑(0 + 1) * qm_expansion (0 - 1) 0 (0 + 1) a b c else if 0 > 0 then (if 0 = 0 then 0 else a * qm_expansion 0 (0 - 1) (0 - 1) a b c) + c * qm_expansion 0 (0 - 1) 0 a b c + ↑(0 + 1) * qm_expansion 0 (0 - 1) (0 + 1) a b c else 1) = 1 -/ simp
    simp only [qm_product,z];congr 2;/-> ⊢ -(ga p * ga q / (ga p + ga q)) * (gc p k - gc q k) ^ 2 = -(ga q * ga p / (ga q + ga p)) * (gc q k - gc p k) ^ 2 -/ ring
  have s1 (p q r s) : gG p q r s=gG q p r s := by simp only [gG,sK p q,sM p q,add_comm (ga p) (ga q)]
  have s2 (p q r s) : gG p q r s=gG p q s r := by simp only [gG,sK r s,sM r s,add_comm (ga r) (ga s)]
  let W p q:=∑ r∈range nb,∑ s∈range nb,gT p q r s
  have R (p q) (l:q≤p) : gR p q=W p q := by
    rw [gR,if_neg l.not_gt]
    --> ⊢ ∑ r ∈ range nb, (2 * ∑ s ∈ range r, gT p q r s + gT p q r r) = W p q
    exact tri _ (fun r s=>by rw [gT,gT,s2 p q r s,sP r s];ring) _
  trans ∑ p∈range nb,∑ q∈range nb,W p q
  --> ⊢ … = ∑ p ∈ range nb, ∑ q ∈ range nb, W p q
  · refine sum_congr rfl fun p a=>sum_congr rfl fun q b=>?_
    --> p : ℕ;  a : p ∈ range nb;  q : ℕ;  b : q ∈ range nb
    --> ⊢ ∑ r ∈ range nb, ∑ s ∈ range nb, ((gP p q + gP p q) * (gP r s + gP r s) - gP p s * gP q r - gP p s * gP q r) * CC (gb p * gb q) (gb r * gb s) = W p q
    rw [sum_congr rfl fun r c=>sum_congr rfl fun s d=>by rw [G a b c d]]
    --> ⊢ ∑ r ∈ range nb, ∑ s ∈ range nb, … * gG p q r s = W p q
    simp only [W,gT,sub_mul,sum_sub_distrib,show ∀ x y:ℝ,(x+x)*(y+y)=4*x*y from by intros;/-> x✝ y✝ : ℝ  ⊢ (x✝ + x✝) * (y✝ + y✝) = 4 * x✝ * y✝ -/ ring]
    --> ⊢ ∑ x ∈ range nb, ∑ x_1 ∈ range nb, 4 * gP p q * gP x x_1 * gG p q x x_1 - ∑ x ∈ range nb, ∑ x_1 ∈ range nb, gP p x_1 * gP q x * gG p q x x_1 - ∑ x ∈ range nb, ∑ x_1 ∈ range nb, gP p x_1 * gP q x * gG p q x x_1 = ∑ x ∈ range nb, ∑ x_1 ∈ range nb, 4 * gP p q * gP x x_1 * gG p q x x_1 - ∑ x ∈ range nb, ∑ x_1 ∈ range nb, gP p x_1 * gP q x * gG p q x x_1 - ∑ x ∈ range nb, ∑ x_1 ∈ range nb, gP p x * gP q x_1 * gG p q x x_1
    congr 1
    --> ⊢ ∑ x ∈ range nb, ∑ x_1 ∈ range nb, gP p x_1 * gP q x * gG p q x x_1 = ∑ x ∈ range nb, ∑ x_1 ∈ range nb, gP p x * gP q x_1 * gG p q x x_1
    rw [sum_comm]
    --> ⊢ ∑ y ∈ range nb, ∑ x ∈ range nb, gP p y * gP q x * gG p q x y = …
    exact sum_congr rfl fun r _=>sum_congr rfl fun s _=>by rw [s2]
  --> ⊢ ∑ p ∈ range nb, ∑ q ∈ range nb, W p q = ∑ p ∈ range nb, (2 * ∑ q ∈ range p, gR p q + gR p p)
  rw [←tri W fun p q=>sum_congr rfl fun r _=>sum_congr rfl fun s _=>by rw [gT,gT,s1 p q,sP p q];/-> p q r : ℕ;  x✝¹ : r ∈ range nb;  s : ℕ;  x✝ : s ∈ range nb  ⊢ (4 * gP q p * gP r s - gP p s * gP q r - gP p r * gP q s) * gG q p r s = (4 * gP q p * gP r s - gP q s * gP p r - gP q r * gP p s) * gG q p r s -/ ring]
  --> ⊢ ∑ i ∈ range nb, (2 * ∑ j ∈ range i, W i j + W i i) = ∑ p ∈ range nb, (2 * ∑ q ∈ range p, gR p q + gR p p)
  exact sum_congr rfl fun p _=>by rw [R p p le_rfl,sum_congr rfl fun q b=>R p q (mem_range.1 b).le]
end
end

-- Module Main
theorem Facts.Geo (h : _root_.Facts) : Geo.Facts :=
  ⟨h.1, h.2.1, trivial⟩
theorem Facts.Rad (h : _root_.Facts) : Rad.Facts :=
  ⟨h.2.2.1, h.2.2.2.1, h.2.2.2.2.1, h.2.2.2.2.2.1, h.2.2.2.2.2.2.1, trivial⟩
theorem Facts.Box (h : _root_.Facts) : Box.Facts :=
  ⟨h.2.2.2.2.2.2.2.1, h.2.2.2.2.2.2.2.2.1, h.2.2.2.2.2.2.2.2.2.1, h.2.2.2.2.2.2.2.2.2.2.1, h.2.2.2.2.2.2.2.2.2.2.2.1, trivial⟩
theorem Facts.Low (h : _root_.Facts) : Low.Facts :=
  ⟨h.2.2.2.2.2.2.2.2.2.2.2.2.1, trivial⟩
theorem Facts.Up (h : _root_.Facts) : Up.Facts := …  -- left out, as it's much like another proof
section
theorem main : Facts → Claim (-204.7633) ∧ ¬Claim (-179.961) := by
  intro h
  --> h : Facts
  have l (φ) (o):=le_trans h.Low.1 (low h.Rad h.Box h.Geo φ o)
  --> l : ∀ (φ : Fin 18 → Space → ℝ), AreOrbitals φ → -204.7633 ≤ hartreeFock nuclei φ φ
  obtain ⟨f,o,e⟩:=upV h.Geo h.Up
  --> f : ℕ → QM.Orbital;  o : QM.Orbitals 18 f;  e : EE f = Numerics.Eup
  constructor
  --> ⊢ Claim (-204.7633)
  · refine le_csInf ?_ (by rintro _ ⟨φ,o,rfl⟩;/-> φ : Fin 18 → Space → ℝ;  o : AreOrbitals φ  ⊢ -204.7633 ≤ hartreeFock nuclei φ φ -/ exact l φ o)
    --> ⊢ {E | ∃ φ, AreOrbitals φ ∧ E = hartreeFock nuclei φ φ}.Nonempty
    by_contra n
    --> n : ¬{E | ∃ φ, AreOrbitals φ ∧ E = hartreeFock nuclei φ φ}.Nonempty  ⊢ False
    have:=upE h.Geo o (q:=EE f+1) fun φ o=>(n ⟨_,φ,o,rfl⟩).elim
    --> this : EE f + 1 ≤ EE f
    linarith
  --> ⊢ ¬Claim (-179.961)
  · have u:=upE h.Geo o (q:=quantity) fun φ o=>csInf_le ⟨-204.7633,by rintro _ ⟨φ,o,rfl⟩;exact l φ o⟩ ⟨φ,o,rfl⟩
    --> u : quantity ≤ EE f
    exact not_le.2 ((u.trans e.le).trans_lt h.Up.2.2.1)
end
```
